# The ground state of sticky discs: bounds proved in Lean

## Problem

I want a rigorous lower bound on the energy of 1,000 sticky discs in the plane, however they are arranged. The discs are classical, have diameter 1 and can't overlap, and each pair that touches has an energy of −1. This is the simplest model in which a crystal and its surface energy arise from the forces alone. You may not assume that the discs lie on a lattice. The known value, from the exact result of Harborth and of Heitmann and Radin, is -2890.

Please give a proof that a person could check by hand, with no large matrices or computer searches, and the tightest bound that such a proof can give.

## Result

The exact value is between -2890 and -2889.99999999999999999999999999999999999999999999999999999999999999999999999999…. The gap is 3.5e-999004 of its size.

## The claim in Lean 4

```lean
import Mathlib

abbrev Space := EuclideanSpace ℝ (Fin 2)

/-- The number of discs. -/
abbrev discs : ℕ := 1000

/-- The energy of discs with centres at `x` is minus the number of pairs that touch. -/
noncomputable def energy (x : Fin discs → Space) : ℝ :=
  ∑ i, ∑ j ∈ Finset.Iio i, if ‖x i - x j‖ = 1 then -1 else 0

/-- Discs of diameter 1 that don't overlap always have energy at least `bound`. -/
def Claim (bound : ℝ) : Prop :=
  ∀ x : Fin discs → Space, (∀ i j, i ≠ j → 1 ≤ ‖x i - x j‖) → bound ≤ energy x
```

No numerical facts are assumed, so `Facts` below is just `True`.

## Proof

Comments that start with `-->` or `/->` are Lean's own output: what is new in the first goal and its hypotheses before the next tactic, apart from very long entries. In them, … is a subterm that hasn't changed since that goal or hypothesis was last shown.

```lean
/-! ## 1. The corners around one disc

Points of the plane are complex numbers. The bonds at a disc cut the full angle `2π` into
corners, and each corner is at least `π / 3`. -/

noncomputable section
namespace Sticky
open Complex Finset
open scoped Real

/-- Discs of diameter 1 with centres in `S` don't overlap. -/
def Pack (S : Finset ℂ) : Prop := ∀ p ∈ S, ∀ q ∈ S, p ≠ q → 1 ≤ ‖p - q‖

/-- `a` and `b` are discs of `S` that touch. -/
def Bond (S : Finset ℂ) (a b : ℂ) : Prop := a ∈ S ∧ b ∈ S ∧ ‖a - b‖ = 1

/-- The discs of `S` that touch `p`. -/
def nbrs (S : Finset ℂ) (p : ℂ) : Finset ℂ := S.filter fun q => ‖p - q‖ = 1

/-- The number of discs of `S` that touch `p`. -/
def deg (S : Finset ℂ) (p : ℂ) : ℝ := (nbrs S p).card

/-- The number of pairs that touch. -/
def bonds (S : Finset ℂ) : ℝ := (∑ p ∈ S, deg S p) / 2

/-- The angle in `(-π, π]` by which the path `a → b → c` turns left at `b`.
The corner on its right is `π + turn a b c`. -/
def turn (a b c : ℂ) : ℝ := arg ((c - b) / (b - a))

/-- The direction from `a` to `b`, modulo `2π`. -/
def dir (a b : ℂ) : Real.Angle := arg (b - a)

variable {S : Finset ℂ} {a b c x y : ℂ}

lemma Bond.symm (h : Bond S a b) : Bond S b a := ⟨h.2.1, h.1, by rw [norm_sub_rev, h.2.2]⟩

lemma Bond.ne (h : Bond S a b) : a ≠ b := by
  rintro rfl
  --> h : Bond S a a  ⊢ False
  simpa using h.2.2

lemma Bond.mem (h : Bond S a b) : b ∈ nbrs S a := mem_filter.2 h.2

lemma bond_of_mem (ha : a ∈ S) (h : b ∈ nbrs S a) : Bond S a b := ⟨ha, mem_filter.1 h⟩

lemma deg_eq_sum (S : Finset ℂ) (p : ℂ) : deg S p = ∑ q ∈ S, if ‖p - q‖ = 1 then 1 else 0 := by
  simp [deg, nbrs]

lemma le_of_congruent {s t : ℝ} (h : (s : Real.Angle) = t) (hlt : s < t + 2 * π) : s ≤ t := by
  obtain ⟨k, hk⟩ := Real.Angle.angle_eq_iff_two_pi_dvd_sub.1 h
  --> k : ℤ;  hk : s - t = 2 * π * ↑k
  have h1 : (k : ℝ) < 1 := by nlinarith [Real.pi_pos]
  have h2 : k < 1 := by exact_mod_cast h1
  have h3 : (k : ℝ) ≤ 0 := by exact_mod_cast (by omega : k ≤ 0)
  nlinarith [Real.pi_pos]

/-- Angles that agree modulo `2π` and differ by less than `2π` are equal. -/
lemma eq_of_congruent {s t : ℝ} (h : (s : Real.Angle) = t) (h1 : s < t + 2 * π)
    (h2 : t < s + 2 * π) : s = t :=
  le_antisymm (le_of_congruent h h1) (le_of_congruent h.symm h2)

lemma dir_swap (h : a ≠ b) : dir b a = dir a b + (π : ℝ) := by
  rw [dir, ← neg_sub, arg_neg_coe_angle (sub_ne_zero.2 h.symm), dir]

lemma coe_turn (h1 : a ≠ b) (h2 : b ≠ c) : (turn a b c : Real.Angle) = dir b c - dir a b :=
  arg_div_coe_angle (sub_ne_zero.2 h2.symm) (sub_ne_zero.2 h1.symm)

lemma turn_le (a b c : ℂ) : turn a b c ≤ π := arg_le_pi _

lemma lt_turn (a b c : ℂ) : -π < turn a b c := neg_pi_lt_arg _

lemma turn_back (h : a ≠ b) : turn a b a = π := by
  rw [turn, ← neg_sub b a, neg_div_self (sub_ne_zero.2 h.symm), arg_neg_one]

/-- Two bonds at a disc are at least 60 degrees apart. -/
lemma abs_turn_le (hS : Pack S) (h1 : Bond S a b) (h2 : Bond S b c) (h : a ≠ c) :
    |turn a b c| ≤ 2 * π / 3 := by
  have h0 : b - a ≠ 0 := sub_ne_zero.2 h1.ne.symm
  unfold turn
  --> ⊢ |((c - b) / (b - a)).arg| ≤ 2 * π / 3
  set z := (c - b) / (b - a) with hz
  --> ⊢ |z.arg| ≤ 2 * π / 3
  have hn : ‖z‖ = 1 := by rw [hz, norm_div, h1.symm.2.2, h2.symm.2.2, div_one]
  have hm : 1 ≤ ‖z + 1‖ := by
    rw [hz, div_add_one h0, norm_div, h1.symm.2.2, div_one, sub_add_sub_cancel]
    --> ⊢ 1 ≤ ‖c - a‖
    exact hS c h2.2.1 a h1.1 h.symm
  have hre : -(1 / 2) ≤ z.re := by
    have e1 := Complex.sq_norm z
    --> e1 : ‖z‖ ^ 2 = normSq z
    have e2 := Complex.sq_norm (z + 1)
    --> e2 : ‖z + 1‖ ^ 2 = normSq (z + 1)
    simp only [normSq_apply, hn, add_re, add_im, one_re, one_im] at e1 e2
    --> e2 : ‖z + 1‖ ^ 2 = (z.re + 1) * (z.re + 1) + (z.im + 0) * (z.im + 0)
    --> e1 : 1 ^ 2 = z.re * z.re + z.im * z.im
    nlinarith
  by_contra! hc
  --> hc : 2 * π / 3 < |z.arg|  ⊢ False
  have := Real.cos_lt_cos_of_nonneg_of_le_pi (by positivity) (abs_arg_le_pi z) hc
  --> this : Real.cos |z.arg| < Real.cos (2 * π / 3)
  rw [Real.cos_abs, cos_arg (by rintro h; simp [h] at hn), hn,
    show 2 * π / 3 = π - π / 3 by ring, Real.cos_pi_sub, Real.cos_pi_div_three] at this
  --> this : z.re / 1 < -(1 / 2)
  linarith

lemma turn_lt (hS : Pack S) (h1 : Bond S a b) (h2 : Bond S b c) (h : a ≠ c) : turn a b c < π := by
  linarith [(abs_le.1 (abs_turn_le hS h1 h2 h)).2, Real.pi_pos]

lemma corner_ge (hS : Pack S) (h1 : Bond S a b) (h2 : Bond S b c) : π / 3 ≤ π + turn a b c := by
  by_cases h : a = c
  --> h : a = c
  · rw [← h, turn_back h1.ne]
    --> ⊢ π / 3 ≤ π + π
    linarith [Real.pi_pos]
  --> h : ¬a = c
  · linarith [(abs_le.1 (abs_turn_le hS h1 h2 h)).1]

/-- After arriving at `b` from `a`, take the bond that turns furthest to the right. -/
def next (S : Finset ℂ) (a b : ℂ) : ℂ :=
  Classical.epsilon fun c => c ∈ nbrs S b ∧ ∀ y ∈ nbrs S b, turn a b c ≤ turn a b y

lemma next_spec (h : Bond S a b) :
    next S a b ∈ nbrs S b ∧ ∀ y ∈ nbrs S b, turn a b (next S a b) ≤ turn a b y :=
  Classical.epsilon_spec (exists_min_image (nbrs S b) (turn a b) ⟨a, h.symm.mem⟩)

lemma bond_next (h : Bond S a b) : Bond S b (next S a b) := bond_of_mem h.2.1 (next_spec h).1

/-- No bond lies inside a corner, so these angles add up with no multiple of `2π`. -/
lemma corner_eq (h : Bond S a b) (hy : Bond S b y) :
    π + turn a b (next S a b) = turn a b y + turn y b (next S a b) := by
  have hc := bond_next h
  --> hc : Bond S b (next S a b)
  have hle := (next_spec h).2 y hy.mem
  --> hle : turn a b (next S a b) ≤ turn a b y
  generalize next S a b = c at *
  --> c : ℂ;  hc : Bond S b c;  hle : turn a b c ≤ turn a b y  ⊢ π + turn a b c = turn a b y + turn y b c
  apply eq_of_congruent
  --> ⊢ ↑(π + turn a b c) = ↑(turn a b y + turn y b c)
  · simp only [Real.Angle.coe_add, coe_turn h.ne hc.ne, coe_turn h.ne hy.ne,
      coe_turn hy.symm.ne hc.ne, dir_swap hy.symm.ne]
    --> ⊢ ↑π + (dir b c - dir a b) = dir y b + ↑π - dir a b + (dir b c - dir y b)
    abel
  --> ⊢ π + turn a b c < turn a b y + turn y b c + 2 * π
  · linarith [lt_turn y b c]
  --> ⊢ turn a b y + turn y b c < π + turn a b c + 2 * π
  · linarith [turn_le a b y, turn_le y b c, lt_turn a b c]

lemma next_inj (hS : Pack S) (h1 : Bond S x b) (h2 : Bond S y b) (h : next S x b = next S y b) :
    x = y := by
  by_contra hne
  --> hne : ¬x = y  ⊢ False
  have e1 := corner_eq h1 h2.symm
  --> e1 : π + turn x b (next S x b) = turn x b y + turn y b (next S x b)
  have e2 := corner_eq h2 h1.symm
  --> e2 : π + turn y b (next S y b) = turn y b x + turn x b (next S y b)
  rw [h] at e1
  --> e1 : π + turn x b (next S y b) = turn x b y + turn y b (next S y b)
  linarith [turn_lt hS h1 h2.symm hne, turn_le y b x]

/-- The corners at a disc add up to `2π`. -/
lemma sum_corners (hS : Pack S) (hy : Bond S b y) :
    ∑ a ∈ nbrs S b, (π + turn a b (next S a b)) = 2 * π := by
  have hb : ∀ a ∈ nbrs S b, Bond S a b := fun a ha => (bond_of_mem hy.1 ha).symm
  have hinj : Set.InjOn (next S · b) (nbrs S b) := fun u hu v hv => next_inj hS (hb u hu) (hb v hv)
  have himg : (nbrs S b).image (next S · b) = nbrs S b :=
    eq_of_subset_of_card_le (image_subset_iff.2 fun a ha => (bond_next (hb a ha)).mem)
      (card_image_of_injOn hinj).ge
  have key : ∀ a ∈ nbrs S b, π + turn a b (next S a b) =
      turn y b (next S a b) - turn y b a + if a = y then 2 * π else 0 := by
    intro a ha
    --> a : ℂ;  ha : a ∈ nbrs S b
    rw [corner_eq (hb a ha) hy]
    --> ⊢ turn a b y + turn y b (next S a b) = turn y b (next S a b) - turn y b a + if a = y then 2 * π else 0
    split_ifs with h
    --> h : a = y  ⊢ turn a b y + turn y b (next S a b) = turn y b (next S a b) - turn y b a + 2 * π
    · rw [h, turn_back hy.symm.ne]
      --> ⊢ π + turn y b (next S y b) = turn y b (next S y b) - π + 2 * π
      ring
    --> h : ¬a = y  ⊢ turn a b y + turn y b (next S a b) = turn y b (next S a b) - turn y b a + 0
    · have h1 := (turn_lt hS (hb a ha) hy h).ne
      --> h1 : turn a b y ≠ π
      have : turn y b a = -turn a b y := by
        unfold turn at h1 ⊢
        --> h1 : ((y - b) / (b - a)).arg ≠ π  ⊢ ((a - b) / (b - y)).arg = -((y - b) / (b - a)).arg
        rw [← neg_div_neg_eq, neg_sub, neg_sub, ← inv_div, arg_inv, if_neg h1]
      linarith
  rw [sum_congr rfl key, sum_add_distrib, sum_sub_distrib, ← sum_image (f := turn y b) hinj, himg]
  --> ⊢ (∑ x ∈ nbrs S b, turn y b x - ∑ x ∈ nbrs S b, turn y b x + ∑ x ∈ nbrs S b, if x = y then 2 * π else 0) = 2 * π
  simp [hy.mem]

/-- A disc touches at most six others. -/
lemma deg_le_six (hS : Pack S) (hb : b ∈ S) : deg S b ≤ 6 := by
  obtain h | ⟨y, hy⟩ := (nbrs S b).eq_empty_or_nonempty
  --> h : nbrs S b = ∅
  · simp [deg, h]
  --> y : ℂ;  hy : y ∈ nbrs S b
  have := card_nsmul_le_sum (nbrs S b) _ _ fun a ha =>
    corner_ge hS (bond_of_mem hb ha).symm (bond_next (bond_of_mem hb ha).symm)
  --> this : #(nbrs S b) • (π / 3) ≤ ∑ a ∈ nbrs S b, (π + turn a b (next S a b))
  rw [sum_corners hS (bond_of_mem hb hy), nsmul_eq_mul] at this
  --> this : ↑(#(nbrs S b)) * (π / 3) ≤ 2 * π
  unfold deg
  --> ⊢ ↑(#(nbrs S b)) ≤ 6
  nlinarith [Real.pi_pos]

lemma sum_deg_le (hS : Pack S) {T : Finset ℂ} (hT : T ⊆ S) : ∑ p ∈ T, deg S p ≤ 6 * T.card := by
  simpa [mul_comm] using sum_le_card_nsmul T _ _ fun p hp => deg_le_six hS (hT hp)

/-- The bulk bound. -/
theorem bulk_bound (hS : Pack S) : bonds S ≤ 3 * S.card := by
  unfold bonds
  --> ⊢ (∑ p ∈ S, deg S p) / 2 ≤ 3 * ↑(#S)
  linarith [sum_deg_le hS subset_rfl]

/-- The identification of the plane with `ℂ`. -/
def plane : Space ≃ₗᵢ[ℝ] ℂ := orthonormalBasisOneI.repr.symm

lemma sum_pairs {n : ℕ} (f : Fin n → Fin n → ℝ) (hs : ∀ i j, f i j = f j i) (h0 : ∀ i, f i i = 0) :
    ∑ i, ∑ j, f i j = 2 * ∑ i, ∑ j ∈ Iio i, f i j := by
  have h : ∀ i j, f i j = (if j < i then f i j else 0) + if i < j then f j i else 0 := by
    intro i j
    --> i j : Fin n
    rcases lt_trichotomy i j with h | rfl | h
    --> h : i < j
    · simp [h, h.not_gt, hs i j]
    --> ⊢ f i i = (if i < i then f i i else 0) + if i < i then f i i else 0
    · simp [h0]
    --> h : j < i
    · simp [h, h.not_gt]
  rw [sum_congr rfl fun i _ => sum_congr rfl fun j _ => h i j]
  --> ⊢ ∑ i, ∑ j, ((if j < i then f i j else 0) + if i < j then f j i else 0) = 2 * ∑ i, ∑ j < i, f i j
  simp only [sum_add_distrib]
  --> ⊢ ((∑ x, ∑ x_1, if x_1 < x then f x x_1 else 0) + ∑ x, ∑ x_1, if x < x_1 then f x_1 x else 0) = 2 * ∑ i, ∑ j < i, f i j
  rw [sum_comm (f := fun i j => if i < j then f j i else 0), ← two_mul]
  --> ⊢ (2 * ∑ x, ∑ x_1, if x_1 < x then f x x_1 else 0) = 2 * ∑ i, ∑ j < i, f i j
  simp only [← sum_filter, filter_gt_eq_Iio]

lemma energy_eq (z : Fin discs → Space) (hz : z.Injective) :
    energy z = -bonds (univ.image fun i => plane (z i)) := by
  have hi : Function.Injective fun i => plane (z i) := plane.injective.comp hz
  simp only [bonds, deg_eq_sum, sum_image hi.injOn, ← map_sub, plane.norm_map]
  --> ⊢ energy z = -((∑ x, ∑ x_1, if ‖z x - z x_1‖ = 1 then 1 else 0) / 2)
  rw [sum_pairs _ (fun i j => by rw [norm_sub_rev]) (fun i => by simp),
    mul_div_cancel_left₀ _ two_ne_zero]
  --> ⊢ energy z = -∑ i, ∑ j < i, if ‖z i - z j‖ = 1 then 1 else 0
  simp only [energy, ← sum_neg_distrib, neg_ite, neg_zero]

/-- An upper bound on the number of bonds is a lower bound on the energy. -/
lemma claim_of_bonds {E : ℝ} (h : ∀ S, Pack S → S.card = discs → bonds S ≤ -E) : Claim E := by
  intro z hz
  --> z : Fin discs → Space;  hz : ∀ (i j : Fin discs), i ≠ j → 1 ≤ ‖z i - z j‖  ⊢ E ≤ energy z
  have hi : z.Injective := fun i j e => by
    --> i j : Fin discs;  e : z i = z j  ⊢ i = j
    by_contra hne
    --> hne : ¬i = j  ⊢ False
    have := hz i j hne
    --> this : 1 ≤ ‖z i - z j‖
    norm_num [e] at this
  rw [energy_eq z hi, le_neg]
  --> ⊢ bonds (image (fun i => plane (z i)) univ) ≤ -E
  apply h
  --> ⊢ Pack (image (fun i => plane (z i)) univ)
  · simp only [Pack, forall_mem_image, ← map_sub, plane.norm_map]
    --> ⊢ ∀ ⦃x : Fin discs⦄, x ∈ univ → ∀ ⦃x_1 : Fin discs⦄, x_1 ∈ univ → plane (z x) ≠ plane (z x_1) → 1 ≤ ‖z x - z x_1‖
    exact fun i _ j _ hne => hz i j (by rintro rfl; /-> i : Fin discs;  x✝¹ x✝ : i ∈ univ;  hne : plane (z i) ≠ plane (z i)  ⊢ False -/ exact hne rfl)
  --> ⊢ #(image (fun i => plane (z i)) univ) = discs
  · exact (card_image_of_injective _ (plane.injective.comp hi)).trans (card_fin _)

end Sticky
end

/-! ## 2. The outer boundary

The walk around the outside turns left by `2π` in all. The walk may visit a disc several times.
We use neither Euler's formula nor the Jordan curve theorem. Instead we follow the direction from
a walker on the bonds to a companion who walks just to the right of them. -/

noncomputable section
namespace Sticky
open Complex Finset
open scoped Real

variable {S : Finset ℂ} {a b c o x y : ℂ}

/-- The signed angle that `a → b` subtends at `x`. It is 0 if `x` is `a` or `b`. -/
def view (x a b : ℂ) : ℝ := arg ((b - x) / (a - x))

@[simp] lemma view_left : view a a b = 0 := by simp [view]

@[simp] lemma view_right : view b a b = 0 := by simp [view]

lemma coe_view (h1 : x ≠ a) (h2 : x ≠ b) : (view x a b : Real.Angle) = dir x b - dir x a :=
  arg_div_coe_angle (sub_ne_zero.2 h2.symm) (sub_ne_zero.2 h1.symm)

/-- A bond is a shortest side of any triangle of centres, so it subtends an acute angle. -/
lemma view_acute (hS : Pack S) (hx : x ∈ S) (h : Bond S a b) :
    -(π / 2) < view x a b ∧ view x a b < π / 2 := by
  by_cases h1 : a = x
  --> h1 : a = x
  · simp [h1, Real.pi_pos]
  --> h1 : ¬a = x
  by_cases h2 : b = x
  --> h2 : b = x
  · simp [h2, Real.pi_pos]
  --> h2 : ¬b = x
  have e1 := one_le_normSq_iff.2 (hS a h.1 x hx h1)
  --> e1 : 1 ≤ normSq (a - x)
  have e2 := one_le_normSq_iff.2 (hS b h.2.1 x hx h2)
  --> e2 : 1 ≤ normSq (b - x)
  have e3 : normSq (a - b) = 1 := by rw [← Complex.sq_norm, h.2.2, one_pow]
  rw [← abs_lt, view, abs_arg_lt_pi_div_two_iff, div_re, ← add_div]
  --> ⊢ 0 < ((b - x).re * (a - x).re + (b - x).im * (a - x).im) / normSq (a - x) ∨ (b - x) / (a - x) = 0
  refine Or.inl (div_pos ?_ (by linarith))
  --> ⊢ 0 < (b - x).re * (a - x).re + (b - x).im * (a - x).im
  simp only [normSq_apply, sub_re, sub_im] at *
  --> e1 : 1 ≤ (a.re - x.re) * (a.re - x.re) + (a.im - x.im) * (a.im - x.im)
  --> e2 : 1 ≤ (b.re - x.re) * (b.re - x.re) + (b.im - x.im) * (b.im - x.im)
  --> e3 : (a.re - b.re) * (a.re - b.re) + (a.im - b.im) * (a.im - b.im) = 1
  --> ⊢ 0 < (b.re - x.re) * (a.re - x.re) + (b.im - x.im) * (a.im - x.im)
  linarith

lemma view_swap (hS : Pack S) (hx : x ∈ S) (h : Bond S a b) : view x b a = -view x a b := by
  have : view x a b ≠ π := by linarith [(view_acute hS hx h).2, Real.pi_pos]
  unfold view at this ⊢
  --> this : ((b - x) / (a - x)).arg ≠ π  ⊢ ((a - x) / (b - x)).arg = -((b - x) / (a - x)).arg
  rw [← inv_div, arg_inv, if_neg this]

/-- An exterior angle of a triangle is the sum of the two opposite angles. -/
lemma triangle (hS : Pack S) (h1 : Bond S a b) (h2 : Bond S b c) (h : a ≠ c) :
    turn a b c = view a b c + view c a b := by
  have v1 := view_acute hS h1.1 h2
  --> v1 : -(π / 2) < view a b c ∧ view a b c < π / 2
  have v2 := view_acute hS h2.2.1 h1
  --> v2 : -(π / 2) < view c a b ∧ view c a b < π / 2
  apply eq_of_congruent
  --> ⊢ ↑(turn a b c) = ↑(view a b c + view c a b)
  · rw [Real.Angle.coe_add, coe_turn h1.ne h2.ne, coe_view h1.ne h, coe_view h.symm h2.ne.symm,
      dir_swap h, dir_swap h2.ne]
    --> ⊢ dir b c - dir a b = dir a c - dir a b + (dir b c + ↑π - (dir a c + ↑π))
    abel
  --> ⊢ turn a b c < view a b c + view c a b + 2 * π
  · linarith [turn_le a b c]
  --> ⊢ view a b c + view c a b < turn a b c + 2 * π
  · linarith [lt_turn a b c]

/-- Bonds don't cross: four acute angles can't add up to a full turn. -/
lemma quadrilateral (hS : Pack S) (h : Bond S a b) (g : Bond S x y)
    (h1 : x ≠ a) (h2 : x ≠ b) (h3 : y ≠ a) (h4 : y ≠ b) :
    view x a b + view b x y = view a x y + view y a b := by
  have v1 := view_acute hS g.1 h
  --> v1 : -(π / 2) < view x a b ∧ view x a b < π / 2
  have v2 := view_acute hS g.2.1 h
  --> v2 : -(π / 2) < view y a b ∧ view y a b < π / 2
  have v3 := view_acute hS h.1 g
  --> v3 : -(π / 2) < view a x y ∧ view a x y < π / 2
  have v4 := view_acute hS h.2.1 g
  --> v4 : -(π / 2) < view b x y ∧ view b x y < π / 2
  refine eq_of_congruent ?_ (by linarith) (by linarith)
  --> ⊢ ↑(view x a b + view b x y) = ↑(view a x y + view y a b)
  simp only [Real.Angle.coe_add, coe_view h1 h2, coe_view h3 h4, coe_view h2.symm h4.symm,
    coe_view h1.symm h3.symm, dir_swap h1, dir_swap h2, dir_swap h3, dir_swap h4]
  --> ⊢ dir x b - dir x a + (dir y b + ↑π - (dir x b + ↑π)) = dir y a + ↑π - (dir x a + ↑π) + (dir y b - dir y a)
  abel

/-- How far the line of sight rotates when the walker stays at `x`, while the companion goes
along `a → b` and around the corner towards `c`. -/
def companion (a b c x : ℂ) : ℝ := view x a b + if x = b then π + turn a b c else 0

/-- How far it rotates when the companion stays at the start of `a → b`, while the walker goes
from `x` to `y`. -/
def walker (a b x y : ℂ) : ℝ :=
  view a x y + (if y = a then turn x a b else 0) - if x = a then turn y a b else 0

/-- It doesn't matter which of the two moves first. -/
lemma moves_commute (hS : Pack S) (h : Bond S a b) (g : Bond S x y) :
    companion a b (next S a b) x + walker b (next S a b) x y =
      walker a b x y + companion a b (next S a b) y := by
  have hab := h.ne
  --> hab : a ≠ b
  have hxy := g.ne
  --> hxy : x ≠ y
  unfold companion walker
  --> ⊢ (view x a b + if x = b then π + turn a b (next S a b) else 0) + ((view b x y + if y = b then turn x b (next S a b) else 0) - if x = b then turn y b (next S a b) else 0) = ((view a x y + if y = a then turn x a b else 0) - if x = a then turn y a b else 0) + (view y a b + if y = b then π + turn a b (next S a b) else 0)
  by_cases h1 : x = a
  --> h1 : x = a
  · subst h1
    --> h : Bond S x b;  hab : x ≠ b
    --> ⊢ (view x x b + if x = b then π + turn x b (next S x b) else 0) + ((view b x y + if y = b then turn x b (next S x b) else 0) - if x = b then turn y b (next S x b) else 0) = ((view x x y + if y = x then turn x x b else 0) - if x = x then turn y x b else 0) + (view y x b + if y = b then π + turn x b (next S x b) else 0)
    by_cases h4 : y = b
    --> h4 : y = b
    · subst h4
      --> h : Bond S x y;  hab : x ≠ y
      --> ⊢ (view x x y + if x = y then π + turn x y (next S x y) else 0) + ((view y x y + if y = y then turn x y (next S x y) else 0) - if x = y then turn y y (next S x y) else 0) = ((view x x y + if y = x then turn x x y else 0) - if x = x then turn y x y else 0) + (view y x y + if y = y then π + turn x y (next S x y) else 0)
      simp [hab, hab.symm, turn_back hab.symm]
    --> h4 : ¬y = b
    · simp [hab, hxy.symm, h4]
      --> ⊢ view b x y = -turn y x b + view y x b
      linarith [triangle hS g.symm h h4, view_swap hS h.2.1 g]
  --> h1 : ¬x = a
  by_cases h2 : x = b
  --> h2 : x = b
  · subst h2
    --> h : Bond S a x;  hab : a ≠ x
    --> ⊢ (view x a x + if x = x then π + turn a x (next S a x) else 0) + ((view x x y + if y = x then turn x x (next S a x) else 0) - if x = x then turn y x (next S a x) else 0) = ((view a x y + if y = a then turn x a x else 0) - if x = a then turn y a x else 0) + (view y a x + if y = x then π + turn a x (next S a x) else 0)
    by_cases h3 : y = a
    --> h3 : y = a
    · subst h3
      --> h1 : ¬x = y;  h : Bond S y x;  hab : y ≠ x
      --> ⊢ (view x y x + if x = x then π + turn y x (next S y x) else 0) + ((view x x y + if y = x then turn x x (next S y x) else 0) - if x = x then turn y x (next S y x) else 0) = ((view y x y + if y = y then turn x y x else 0) - if x = y then turn y y x else 0) + (view y y x + if y = x then π + turn y x (next S y x) else 0)
      simp [hab, hab.symm, turn_back hab.symm]
    --> h3 : ¬y = a
    · simp [h1, hxy.symm, h3]
      --> ⊢ π + turn a x (next S a x) + -turn y x (next S a x) = view a x y + view y a x
      linarith [triangle hS h g (Ne.symm h3), corner_eq h g]
  --> h2 : ¬x = b
  by_cases h3 : y = a
  --> h3 : y = a
  · subst h3
    --> h : Bond S y b;  hab : y ≠ b;  h1 : ¬x = y
    --> ⊢ (view x y b + if x = b then π + turn y b (next S y b) else 0) + ((view b x y + if y = b then turn x b (next S y b) else 0) - if x = b then turn y b (next S y b) else 0) = ((view y x y + if y = y then turn x y b else 0) - if x = y then turn y y b else 0) + (view y y b + if y = b then π + turn y b (next S y b) else 0)
    simp [h1, h2, hab]
    --> ⊢ view x y b + view b x y = turn x y b
    linarith [triangle hS g h h2]
  --> h3 : ¬y = a
  by_cases h4 : y = b
  --> h4 : y = b
  · subst h4
    --> h : Bond S a y;  hab : a ≠ y;  h2 : ¬x = y
    --> ⊢ (view x a y + if x = y then π + turn a y (next S a y) else 0) + ((view y x y + if y = y then turn x y (next S a y) else 0) - if x = y then turn y y (next S a y) else 0) = ((view a x y + if y = a then turn x a y else 0) - if x = a then turn y a y else 0) + (view y a y + if y = y then π + turn a y (next S a y) else 0)
    simp [h1, h2, h3]
    --> ⊢ view x a y + turn x y (next S a y) = view a x y + (π + turn a y (next S a y))
    linarith [triangle hS h g.symm (Ne.symm h1), corner_eq h g.symm, view_swap hS h.1 g]
  --> h4 : ¬y = b
  · simpa [h1, h2, h3, h4] using quadrilateral hS h g h1 h2 h3 h4

/-- A walk along bonds that always turns as far right as it can. -/
structure Walk (S : Finset ℂ) (p : ℕ → ℂ) : Prop where
  bond : ∀ i, Bond S (p i) (p (i + 1))
  step : ∀ i, next S (p i) (p (i + 1)) = p (i + 2)

variable {p : ℕ → ℂ}

/-- If they go together, the line of sight turns with the walk. Instead let the companion go first. -/
lemma Walk.sum_turn (hS : Pack S) (w : Walk S p) (m : ℕ) :
    ∑ i ∈ range m, turn (p i) (p (i + 1)) (p (i + 2)) =
      ∑ i ∈ range m, companion (p i) (p (i + 1)) (p (i + 2)) (p 0) +
        ∑ j ∈ range m, walker (p m) (p (m + 1)) (p j) (p (j + 1)) := by
  induction m with
  --> ⊢ ∑ i ∈ range 0, turn (p i) (p (i + 1)) (p (i + 2)) = ∑ i ∈ range 0, … + ∑ j ∈ range 0, walker (p 0) (p (0 + 1)) (p j) (p (j + 1))
  | zero => simp
  | succ m ih =>
    --> ih : ∑ i ∈ range m, turn (p i) (p (i + 1)) (p (i + 2)) = ∑ i ∈ range m, companion (p i) (p (i + 1)) (p (i + 2)) (p 0) + ∑ j ∈ range m, walker (p m) (p (m + 1)) (p j) (p (j + 1))
    --> ⊢ ∑ i ∈ range (m + 1), turn (p i) (p (i + 1)) (p (i + 2)) = ∑ i ∈ range (m + 1), … + ∑ j ∈ range (m + 1), walker (p (m + 1)) (p (m + 1 + 1)) (p j) (p (j + 1))
    have row : ∀ k, companion (p m) (p (m + 1)) (p (m + 2)) (p 0) +
        ∑ j ∈ range k, walker (p (m + 1)) (p (m + 2)) (p j) (p (j + 1)) =
        ∑ j ∈ range k, walker (p m) (p (m + 1)) (p j) (p (j + 1)) +
        companion (p m) (p (m + 1)) (p (m + 2)) (p k) := by
      intro k
      --> k : ℕ
      induction k with
      --> ⊢ … + ∑ j ∈ range 0, … = ∑ j ∈ range 0, … + companion (p m) (p (m + 1)) (p (m + 2)) (p 0)
      | zero => simp
      | succ k hk =>
        --> hk : companion (p m) (p (m + 1)) (p (m + 2)) (p 0) + ∑ j ∈ range k, walker (p (m + 1)) (p (m + 2)) (p j) (p (j + 1)) = ∑ j ∈ range k, walker (p m) (p (m + 1)) (p j) (p (j + 1)) + companion (p m) (p (m + 1)) (p (m + 2)) (p k)
        --> ⊢ … + ∑ j ∈ range (k + 1), … = ∑ j ∈ range (k + 1), … + companion (p m) (p (m + 1)) (p (m + 2)) (p (k + 1))
        have := moves_commute hS (w.bond m) (w.bond k)
        --> this : companion (p m) (p (m + 1)) (next S (p m) (p (m + 1))) (p k) + walker (p (m + 1)) (next S (p m) (p (m + 1))) (p k) (p (k + 1)) = walker (p m) (p (m + 1)) (p k) (p (k + 1)) + companion (p m) (p (m + 1)) (next S (p m) (p (m + 1))) (p (k + 1))
        rw [w.step] at this
        --> this : companion (p m) (p (m + 1)) (p (m + 2)) (p k) + walker (p (m + 1)) (p (m + 2)) (p k) (p (k + 1)) = … + companion (p m) (p (m + 1)) (p (m + 2)) (p (k + 1))
        simp only [sum_range_succ]
        --> ⊢ … + (∑ j ∈ range k, … + walker (p (m + 1)) (p (m + 2)) (p k) (p (k + 1))) = ∑ j ∈ range k, … + walker (p m) (p (m + 1)) (p k) (p (k + 1)) + …
        linarith
    have diag : walker (p m) (p (m + 1)) (p m) (p (m + 1)) +
        companion (p m) (p (m + 1)) (p (m + 2)) (p (m + 1)) =
        turn (p m) (p (m + 1)) (p (m + 2)) := by
      have := (w.bond m).ne.symm
      --> this : p (m + 1) ≠ p m
      simp [walker, companion, this, turn_back this]
    have := row (m + 1)
    --> this : companion (p m) (p (m + 1)) (p (m + 2)) (p 0) + ∑ j ∈ range (m + 1), walker (p (m + 1)) (p (m + 2)) (p j) (p (j + 1)) = ∑ j ∈ range (m + 1), walker (p m) (p (m + 1)) (p j) (p (j + 1)) + companion (p m) (p (m + 1)) (p (m + 2)) (p (m + 1))
    simp only [sum_range_succ] at this ⊢
    --> this : … + (∑ j ∈ range m, … + walker (p (m + 1)) (p (m + 2)) (p m) (p (m + 1))) = ∑ j ∈ range m, … + walker (p m) (p (m + 1)) (p m) (p (m + 1)) + …
    --> ⊢ ∑ i ∈ range m, turn (p i) (p (i + 1)) (p (i + 2)) + turn (p m) (p (m + 1)) (p (m + 2)) = ∑ i ∈ range m, … + companion (p m) (p (m + 1)) (p (m + 2)) (p 0) + (∑ j ∈ range m, … + walker (p (m + 1)) (p (m + 1 + 1)) (p m) (p (m + 1)))
    linarith

/-- `o` is a leftmost disc, and `o → b` is its most clockwise bond. -/
structure Start (S : Finset ℂ) (o b : ℂ) : Prop where
  bond : Bond S o b
  left : ∀ x ∈ S, -(π / 2) ≤ arg (x - o) ∧ arg (x - o) ≤ π / 2
  low : ∀ y, Bond S o y → arg (b - o) ≤ arg (y - o)

lemma Start.view_eq (hS : Pack S) (s : Start S o b) (g : Bond S x y) (hx : x ≠ o) (hy : y ≠ o) :
    view o x y = arg (y - o) - arg (x - o) := by
  have h1 := view_acute hS s.bond.1 g
  --> h1 : -(π / 2) < view o x y ∧ view o x y < π / 2
  have h2 := s.left x g.1
  --> h2 : -(π / 2) ≤ (x - o).arg ∧ (x - o).arg ≤ π / 2
  have h3 := s.left y g.2.1
  --> h3 : -(π / 2) ≤ (y - o).arg ∧ (y - o).arg ≤ π / 2
  exact eq_of_congruent (coe_view hx.symm hy.symm) (by linarith) (by linarith)

lemma coe_corner (h1 : x ≠ o) (h2 : o ≠ y) :
    ((π + turn x o y : ℝ) : Real.Angle) = (arg (y - o) - arg (x - o) : ℝ) := by
  change _ = dir o y - dir o x
  --> ⊢ ↑(π + turn x o y) = dir o y - dir o x
  rw [Real.Angle.coe_add, coe_turn h1 h2, dir_swap h1.symm]
  --> ⊢ ↑π + (dir o y - (dir o x + ↑π)) = dir o y - dir o x
  abel

lemma Start.outer_corner (s : Start S o b) (g : Bond S o x) :
    π + turn x o b = arg (b - o) - arg (x - o) + 2 * π := by
  have h1 := s.left x g.2.1
  --> h1 : -(π / 2) ≤ (x - o).arg ∧ (x - o).arg ≤ π / 2
  have h2 := s.left b s.bond.2.1
  --> h2 : -(π / 2) ≤ (b - o).arg ∧ (b - o).arg ≤ π / 2
  apply eq_of_congruent
  --> ⊢ ↑(π + turn x o b) = ↑((b - o).arg - (x - o).arg + 2 * π)
  · rw [coe_corner g.ne.symm s.bond.ne, Real.Angle.coe_add, Real.Angle.coe_two_pi, add_zero]
  --> ⊢ π + turn x o b < (b - o).arg - (x - o).arg + 2 * π + 2 * π
  · linarith [turn_le x o b, Real.pi_pos]
  --> ⊢ (b - o).arg - (x - o).arg + 2 * π < π + turn x o b + 2 * π
  · linarith [lt_turn x o b, s.low x g]

/-- The walker doesn't wind around a companion who waits outside a leftmost disc. -/
lemma Start.walker_sum (hS : Pack S) (s : Start S o b) (w : Walk S p) {m : ℕ} (h0 : p m = p 0) :
    ∑ j ∈ range m, walker o b (p j) (p (j + 1)) = 0 := by
  let f (x : ℂ) : ℝ := if x = o then arg (b - o) + π else arg (x - o)
  have key : ∀ x y, Bond S x y → walker o b x y = f y - f x := by
    intro x y g
    --> x y : ℂ;  g : Bond S x y
    by_cases hx : x = o
    --> hx : x = o
    · subst hx
      --> s : Start S x b  ⊢ walker x b x y = f y - f x
      simp [walker, f, g.ne.symm]
      --> ⊢ -turn y x b = (y - x).arg - ((b - x).arg + π)
      linarith [s.outer_corner g]
    --> hx : ¬x = o
    by_cases hy : y = o
    --> hy : y = o
    · subst hy
      --> s : Start S y b;  hx : ¬x = y  ⊢ walker y b x y = f y - f x
      simp [walker, f, hx]
      --> ⊢ turn x y b = (b - y).arg + π - (x - y).arg
      linarith [s.outer_corner g.symm]
    --> hy : ¬y = o
    · simp [walker, f, hx, hy, s.view_eq hS g hx hy]
  rw [sum_congr rfl fun j _ => key _ _ (w.bond j), sum_range_sub fun j => f (p j), h0, sub_self]

/-- The companion does wind around a walker who waits at a leftmost disc. -/
lemma Start.companion_sum (hS : Pack S) (s : Start S (p 0) (p 1)) (w : Walk S p) {m : ℕ}
    (h0 : p (m + 1) = p 0) (h1 : p (m + 2) = p 1) :
    2 * π ≤ ∑ i ∈ range (m + 1), companion (p i) (p (i + 1)) (p (i + 2)) (p 0) := by
  let f (i : ℕ) : ℝ := if p 0 = p i then arg (p (i + 1) - p 0) else arg (p i - p 0)
  have key : ∀ i, f (i + 1) - f i ≤ companion (p i) (p (i + 1)) (p (i + 2)) (p 0) := by
    intro i
    --> i : ℕ
    have g := w.bond i
    --> g : Bond S (p i) (p (i + 1))
    by_cases hx : p 0 = p i
    --> hx : p 0 = p i
    · simp [companion, f, hx, g.ne]
    --> hx : ¬p 0 = p i
    by_cases hy : p 0 = p (i + 1)
    --> hy : p 0 = p (i + 1)
    · have l1 := s.left _ g.1
      --> l1 : -(π / 2) ≤ (p i - p 0).arg ∧ (p i - p 0).arg ≤ π / 2
      have l2 := s.left _ (w.bond (i + 1)).2.1
      --> l2 : -(π / 2) ≤ (p (i + 1 + 1) - p 0).arg ∧ (p (i + 1 + 1) - p 0).arg ≤ π / 2
      rw [hy] at l1 l2
      --> l1 : -(π / 2) ≤ (p i - p (i + 1)).arg ∧ (p i - p (i + 1)).arg ≤ π / 2
      --> l2 : -(π / 2) ≤ (p (i + 1 + 1) - p (i + 1)).arg ∧ (p (i + 1 + 1) - p (i + 1)).arg ≤ π / 2
      have := le_of_congruent (coe_corner g.ne (w.bond (i + 1)).ne).symm
        (by linarith [lt_turn (p i) (p (i + 1)) (p (i + 1 + 1)), Real.pi_pos])
      --> this : (p (i + 1 + 1) - p (i + 1)).arg - (p i - p (i + 1)).arg ≤ π + turn (p i) (p (i + 1)) (p (i + 1 + 1))
      simpa [companion, f, hy, g.ne.symm] using this
    --> hy : ¬p 0 = p (i + 1)
    · simp [companion, f, hx, hy, s.view_eq hS g (Ne.symm hx) (Ne.symm hy)]
  have g : Bond S (p 0) (p m) := h0 ▸ (w.bond m).symm
  have total := sum_le_sum fun i (_ : i ∈ range m) => key i
  --> total : ∑ i ∈ range m, (f (i + 1) - f i) ≤ ∑ i ∈ range m, companion (p i) (p (i + 1)) (p (i + 2)) (p 0)
  rw [sum_range_sub] at total
  --> total : f m - f 0 ≤ ∑ i ∈ range m, companion (p i) (p (i + 1)) (p (i + 2)) (p 0)
  simp only [f, if_neg g.ne, if_true, zero_add] at total
  --> total : (p m - p 0).arg - (p 1 - p 0).arg ≤ ∑ i ∈ range m, companion (p i) (p (i + 1)) (p (i + 2)) (p 0)
  rw [sum_range_succ, h0, h1, companion, view_right, if_pos rfl]
  --> ⊢ 2 * π ≤ ∑ x ∈ range m, companion (p x) (p (x + 1)) (p (x + 2)) (p 0) + (0 + (π + turn (p m) (p 0) (p 1)))
  linarith [s.outer_corner g]

/-- The outer boundary is a closed walk that uses no directed bond twice and turns through `2π`. -/
theorem exists_outer_walk (hS : Pack S) (hne : S.Nonempty) (hd : ∀ v ∈ S, (nbrs S v).Nonempty) :
    ∃ p m, Walk S p ∧ 0 < m ∧ p.Periodic m ∧ Set.InjOn (fun i => (p i, p (i + 1))) (Set.Iio m) ∧
      2 * π ≤ ∑ i ∈ range m, turn (p i) (p (i + 1)) (p (i + 2)) := by
  obtain ⟨o, ho, hleft⟩ := exists_min_image S re hne
  --> o : ℂ;  ho : o ∈ S;  hleft : ∀ x' ∈ S, o.re ≤ x'.re
  obtain ⟨b, hb, hlow⟩ := exists_min_image (nbrs S o) (fun y => arg (y - o)) (hd o ho)
  --> b : ℂ;  hb : b ∈ nbrs S o;  hlow : ∀ x' ∈ nbrs S o, (b - o).arg ≤ (x' - o).arg
  have s : Start S o b := ⟨bond_of_mem ho hb,
    fun x hx => abs_le.1 (abs_arg_le_pi_div_two_iff.2 (sub_nonneg.2 (hleft x hx))),
    fun y hy => hlow y hy.mem⟩
  let D := {d : ℂ × ℂ // Bond S d.1 d.2}
  have : Finite D := ((S ×ˢ S).finite_toSet.subset
    fun d (h : Bond S d.1 d.2) => mem_product.2 ⟨h.1, h.2.1⟩).to_subtype
  let φ (d : D) : D := ⟨(d.1.2, next S d.1.1 d.1.2), bond_next d.2⟩
  have hφ : φ.Injective := by
    rintro ⟨⟨x, u⟩, hx⟩ ⟨⟨y, v⟩, hy⟩ e
    --> x u : ℂ;  hx : Bond S (x, u).1 (x, u).2;  y v : ℂ;  hy : Bond S (y, v).1 (y, v).2
    --> e : φ ⟨(x, u), hx⟩ = φ ⟨(y, v), hy⟩  ⊢ ⟨(x, u), hx⟩ = ⟨(y, v), hy⟩
    obtain ⟨rfl, e⟩ : u = v ∧ next S x u = next S y v := Prod.mk.inj (congrArg Subtype.val e)
    --> ⊢ ⟨(x, u), hx⟩ = ⟨(y, u), hy⟩
    obtain rfl : x = y := next_inj hS hx hy e
    --> ⊢ ⟨(x, u), hx⟩ = ⟨(x, u), hy⟩
    rfl
  let d : D := ⟨(o, b), s.bond⟩
  let p (i : ℕ) : ℂ := (φ^[i] d).1.1
  have hp : ∀ i, p (i + 1) = (φ^[i] d).1.2 := fun i => by
    --> i : ℕ  ⊢ p (i + 1) = (↑(φ^[i] d)).2
    simp only [p, Function.iterate_succ_apply', φ]
  have w : Walk S p := ⟨fun i => hp i ▸ (φ^[i] d).2, fun i => by
    --> i : ℕ  ⊢ next S (p i) (p (i + 1)) = p (i + 2)
    rw [hp (i + 1), hp i, Function.iterate_succ_apply']⟩
  have hm := Function.minimalPeriod_pos_of_mem_periodicPts (hφ.mem_periodicPts d)
  --> hm : 0 < Function.minimalPeriod φ d
  have per : p.Periodic (φ.minimalPeriod d) := fun i => by
    --> i : ℕ  ⊢ p (i + Function.minimalPeriod φ d) = p i
    simp only [p, Function.iterate_add_minimalPeriod_eq]
  refine ⟨p, _, w, hm, per, fun i hi j hj e => ?_, ?_⟩
  --> i : ℕ;  hi : i ∈ Set.Iio (Function.minimalPeriod φ d);  j : ℕ
  --> hj : j ∈ Set.Iio (Function.minimalPeriod φ d)
  --> e : (fun i => (p i, p (i + 1))) i = (fun i => (p i, p (i + 1))) j  ⊢ i = j
  · simp only [hp] at e
    --> e : (p i, (↑(φ^[i] d)).2) = (p j, (↑(φ^[j] d)).2)
    exact Function.iterate_injOn_Iio_minimalPeriod hi hj (Subtype.ext e)
  --> ⊢ 2 * π ≤ ∑ i ∈ range (Function.minimalPeriod φ d), turn (p i) (p (i + 1)) (p (i + 2))
  · obtain ⟨m, e⟩ := Nat.exists_eq_add_one.2 hm
    --> m : ℕ;  e : Function.minimalPeriod φ d = m + 1
    rw [e] at per ⊢
    --> per : Function.Periodic p (m + 1)  ⊢ 2 * π ≤ ∑ i ∈ range (m + 1), turn (p i) (p (i + 1)) (p (i + 2))
    have s' : Start S (p 0) (p 1) := s
    have h1 : p (m + 1 + 1) = p 1 := by rw [add_comm, per]
    rw [w.sum_turn hS, per.eq, h1, s'.walker_sum hS w per.eq, add_zero]
    --> ⊢ 2 * π ≤ ∑ i ∈ range (m + 1), companion (p i) (p (i + 1)) (p (i + 2)) (p 0)
    exact s'.companion_sum hS w per.eq h1

/-- Turning left at a disc costs it bonds, however many times the walk visits it. -/
lemma sum_turn_le (hS : Pack S) (hb : b ∈ S) {A : Finset ℂ} (hA : A ⊆ nbrs S b) (hne : A.Nonempty) :
    ∑ a ∈ A, turn a b (next S a b) ≤ (4 - deg S b) * (π / 3) := by
  have h1 : (1 : ℝ) ≤ A.card := by exact_mod_cast hne.card_pos
  obtain ⟨y, hy⟩ := hne
  --> y : ℂ;  hy : y ∈ A
  have h2 := sum_le_sum_of_subset_of_nonneg hA fun a ha _ => sub_nonneg.2 <|
    corner_ge hS (bond_of_mem hb ha).symm (bond_next (bond_of_mem hb ha).symm)
  --> h2 : ∑ i ∈ A, (π + turn i b (next S i b) - π / 3) ≤ ∑ i ∈ nbrs S b, (π + turn i b (next S i b) - π / 3)
  rw [sum_sub_distrib, sum_sub_distrib, sum_corners hS (bond_of_mem hb (hA hy))] at h2
  --> h2 : ∑ x ∈ A, (π + turn x b (next S x b)) - ∑ x ∈ A, π / 3 ≤ 2 * π - ∑ x ∈ nbrs S b, π / 3
  simp only [sum_add_distrib, sum_const, nsmul_eq_mul] at h2
  --> h2 : ↑(#A) * π + ∑ x ∈ A, turn x b (next S x b) - ↑(#A) * (π / 3) ≤ 2 * π - ↑(#(nbrs S b)) * (π / 3)
  unfold deg
  --> ⊢ ∑ a ∈ A, turn a b (next S a b) ≤ (4 - ↑(#(nbrs S b))) * (π / 3)
  nlinarith [Real.pi_pos]

/-- If every disc has at least two bonds, then so does each disc of the outer layer `B` within
that layer, and the layer has at most `4 |B| - 6` ends of bonds. -/
theorem exists_layer (hS : Pack S) (hne : S.Nonempty) (hd : ∀ v ∈ S, 1 < deg S v) :
    ∃ B ⊆ S, B.Nonempty ∧ (∀ v ∈ B, 2 ≤ deg B v) ∧ ∑ v ∈ B, deg S v ≤ 4 * B.card - 6 := by
  replace hd : ∀ v ∈ S, 1 < (nbrs S v).card := fun v hv => Nat.one_lt_cast.1 (hd v hv)
  obtain ⟨p, m, w, hm, per, inj, total⟩ :=
    exists_outer_walk hS hne fun v hv => card_pos.1 (zero_lt_one.trans (hd v hv))
  --> p : ℕ → ℂ;  m : ℕ;  w : Walk S p;  hm : 0 < m;  per : Function.Periodic p m
  --> inj : Set.InjOn (fun i => (p i, p (i + 1))) (Set.Iio m)
  --> total : 2 * π ≤ ∑ i ∈ range m, turn (p i) (p (i + 1)) (p (i + 2))
  let B := (range m).image fun i => p (i + 1)
  have hB : ∀ i, p i ∈ B := fun i => mem_image.2
    ⟨(i + m - 1) % m, mem_range.2 (Nat.mod_lt _ hm), by
      --> i : ℕ  ⊢ p ((i + m - 1) % m + 1) = p i
      rw [(per.add_const 1).map_mod_nat, Nat.sub_add_cancel (by omega), per]⟩
  have sub : B ⊆ S := image_subset_iff.2 fun i _ => (w.bond i).2.1
  refine ⟨B, sub, ⟨_, hB 0⟩, forall_mem_image.2 fun i _ => ?_, ?_⟩
  --> i : ℕ;  x✝ : i ∈ range m  ⊢ 2 ≤ deg B (p (i + 1))
  · have g := w.bond i
    --> g : Bond S (p i) (p (i + 1))
    obtain ⟨y, hy, hyne⟩ := exists_mem_ne (hd _ g.2.1) (p i)
    --> y : ℂ;  hy : y ∈ nbrs S (p (i + 1));  hyne : y ≠ p i
    have lt := ((next_spec g).2 y hy).trans_lt (turn_lt hS g (bond_of_mem g.2.1 hy) hyne.symm)
    --> lt : turn (p i) (p (i + 1)) (next S (p i) (p (i + 1))) < π
    have : 2 ≤ (nbrs B (p (i + 1))).card := one_lt_card.2
      ⟨p i, mem_filter.2 ⟨hB _, g.symm.2.2⟩, p (i + 2), mem_filter.2 ⟨hB _, (w.bond _).2.2⟩,
        fun e => by rw [w.step, ← e, turn_back g.ne] at lt; /-> lt : π < π;  e : p i = p (i + 2)  ⊢ False -/ exact lt.false⟩
    exact Nat.ofNat_le_cast.2 this
  --> ⊢ ∑ v ∈ B, deg S v ≤ 4 * ↑(#B) - 6
  · have visit : ∀ v ∈ B, ∑ i ∈ range m with p (i + 1) = v, turn (p i) (p (i + 1)) (p (i + 2)) ≤
        (4 - deg S v) * (π / 3) := by
      intro v hv
      --> v : ℂ;  hv : v ∈ B
      refine le_of_eq_of_le ?_ (sum_turn_le hS (sub hv)
        (A := ((range m).filter fun i => p (i + 1) = v).image p) ?_ ?_)
      --> ⊢ … = ∑ a ∈ image p ({i ∈ range m | p (i + 1) = v}), turn a v (next S a v)
      · rw [sum_image]
        --> ⊢ … = ∑ x ∈ range m with p (x + 1) = v, turn (p x) v (next S (p x) v)
        · exact sum_congr rfl fun i hi => by rw [← (mem_filter.1 hi).2, w.step]
        --> ⊢ Set.InjOn p ↑({i ∈ range m | p (i + 1) = v})
        · intro i hi j hj e
          --> i : ℕ;  hi : i ∈ ↑({i ∈ range m | p (i + 1) = v});  j : ℕ;  hj : j ∈ ↑({i ∈ range m | p (i + 1) = v})
          --> e : p i = p j  ⊢ i = j
          simp only [mem_coe, mem_filter, mem_range] at hi hj
          --> hi : i < m ∧ p (i + 1) = v;  hj : j < m ∧ p (j + 1) = v
          exact inj hi.1 hj.1 (Prod.ext e (hi.2.trans hj.2.symm))
      --> ⊢ image p ({i ∈ range m | p (i + 1) = v}) ⊆ nbrs S v
      · exact image_subset_iff.2 fun i hi => (mem_filter.1 hi).2 ▸ (w.bond i).symm.mem
      --> ⊢ (image p ({i ∈ range m | p (i + 1) = v})).Nonempty
      · exact (filter_nonempty_iff.2 (mem_image.1 hv)).image _
    have := sum_le_sum visit
    --> this : ∑ i ∈ B, ∑ i ∈ range m with p (i + 1) = i, turn (p i) (p (i + 1)) (p (i + 2)) ≤ ∑ i ∈ B, (4 - deg S i) * (π / 3)
    rw [sum_fiberwise_of_maps_to fun i _ => hB (i + 1), ← sum_mul, sum_sub_distrib, sum_const,
      nsmul_eq_mul] at this
    --> this : ∑ i ∈ range m, turn (p i) (p (i + 1)) (p (i + 2)) ≤ (↑(#B) * 4 - ∑ x ∈ B, deg S x) * (π / 3)
    nlinarith [Real.pi_pos]

/-- The bonds that are lost when the discs `B` are removed. -/
lemma bonds_remove {B : Finset ℂ} (h : B ⊆ S) :
    bonds S = bonds (S \ B) + ∑ v ∈ B, deg S v - bonds B := by
  have split : ∀ v, deg S v = deg (S \ B) v + deg B v := fun v => by
    --> v : ℂ  ⊢ deg S v = deg (S \ B) v + deg B v
    simp only [deg_eq_sum, sum_sdiff h]
  have swap : ∑ v ∈ S \ B, deg B v = ∑ v ∈ B, deg (S \ B) v := by
    simp only [deg_eq_sum]
    --> ⊢ (∑ x ∈ S \ B, ∑ q ∈ B, if ‖x - q‖ = 1 then 1 else 0) = ∑ x ∈ B, ∑ q ∈ S \ B, if ‖x - q‖ = 1 then 1 else 0
    rw [sum_comm]
    --> ⊢ (∑ y ∈ B, ∑ x ∈ S \ B, if ‖x - y‖ = 1 then 1 else 0) = ∑ x ∈ B, ∑ q ∈ S \ B, if ‖x - q‖ = 1 then 1 else 0
    simp only [norm_sub_rev]
  unfold bonds
  --> ⊢ (∑ p ∈ S, deg S p) / 2 = (∑ p ∈ S \ B, deg (S \ B) p) / 2 + ∑ v ∈ B, deg S v - (∑ p ∈ B, deg B p) / 2
  rw [← sum_sdiff h]
  --> ⊢ (∑ x ∈ S \ B, deg S x + ∑ x ∈ B, deg S x) / 2 = …
  simp only [split, sum_add_distrib]
  --> ⊢ (∑ x ∈ S \ B, deg (S \ B) x + ∑ x ∈ S \ B, deg B x + (∑ x ∈ B, deg (S \ B) x + ∑ x ∈ B, deg B x)) / 2 = (∑ x ∈ S \ B, deg (S \ B) x) / 2 + (∑ x ∈ B, deg (S \ B) x + ∑ x ∈ B, deg B x) - (∑ x ∈ B, deg B x) / 2
  linarith

lemma bonds_singleton (v : ℂ) : bonds {v} = 0 := by
  simp only [bonds, deg_eq_sum, sum_singleton]
  --> ⊢ (if ‖v - v‖ = 1 then 1 else 0) / 2 = 0
  simp

/-- Twice the surface energy is at least the number of bonds that any set of discs lacks. -/
lemma missing_le (hS : Pack S) {B : Finset ℂ} (h : B ⊆ S) :
    6 * B.card - ∑ v ∈ B, deg S v ≤ 2 * (3 * S.card - bonds S) := by
  have := sum_deg_le hS (sdiff_subset (t := B))
  --> this : ∑ p ∈ S \ B, deg S p ≤ 6 * ↑(#(S \ B))
  rw [cast_card_sdiff h, sum_sdiff_eq_sub h] at this
  --> this : ∑ x ∈ S, deg S x - ∑ x ∈ B, deg S x ≤ 6 * (↑(#S) - ↑(#B))
  unfold bonds
  --> ⊢ 6 * ↑(#B) - ∑ v ∈ B, deg S v ≤ 2 * (3 * ↑(#S) - (∑ p ∈ S, deg S p) / 2)
  linarith

end Sticky
end

/-! ## 3. Peeling off layers: Harborth's bound -/

namespace Sticky
open Finset

/-- The surface energy of `n` discs is at least `√(12 n - 3)`. -/
theorem harborth {S : Finset ℂ} (hS : Pack S) (hne : S.Nonempty) :
    √(12 * S.card - 3) ≤ 3 * S.card - bonds S := by
  induction S using Finset.strongInduction with | H S ih => ?_
  -- What is left after removing some discs `B` obeys the bound, unless it is empty.
  --> ih : ∀ t ⊂ S, Pack t → t.Nonempty → √(12 * ↑(#t) - 3) ≤ 3 * ↑(#t) - bonds t
  have rest : ∀ B ⊆ S, B.Nonempty → B ≠ S → ∃ s : ℝ, 3 ≤ s ∧
      12 * (S.card - B.card) - 3 ≤ s ^ 2 ∧ bonds (S \ B) = 3 * (S.card - B.card) - s := by
    intro B sub hB hBS
    --> B : Finset ℂ;  sub : B ⊆ S;  hB : B.Nonempty;  hBS : B ≠ S
    have hr : (S \ B).Nonempty := sdiff_nonempty.2 fun h => hBS (sub.antisymm h)
    have h1 : (1 : ℝ) ≤ (S \ B).card := by exact_mod_cast hr.card_pos
    obtain ⟨h2, h3⟩ := Real.sqrt_le_iff.1 <| ih (S \ B) (sdiff_ssubset sub hB)
      (fun p hp q hq => hS p (sdiff_subset hp) q (sdiff_subset hq)) hr
    --> h2 : 0 ≤ 3 * ↑(#(S \ B)) - bonds (S \ B)
    --> h3 : 12 * ↑(#(S \ B)) - 3 ≤ (3 * ↑(#(S \ B)) - bonds (S \ B)) ^ 2
    rw [← cast_card_sdiff sub]
    --> ⊢ ∃ s, 3 ≤ s ∧ 12 * ↑(#(S \ B)) - 3 ≤ s ^ 2 ∧ bonds (S \ B) = 3 * ↑(#(S \ B)) - s
    exact ⟨_, by nlinarith, h3, by ring⟩
  rw [Real.sqrt_le_iff]
  --> ⊢ 0 ≤ 3 * ↑(#S) - bonds S ∧ 12 * ↑(#S) - 3 ≤ (3 * ↑(#S) - bonds S) ^ 2
  by_cases! hd : ∀ v ∈ S, 1 < deg S v
  --> hd : ∀ v ∈ S, 1 < deg S v
  · -- Remove the outer layer.
    obtain ⟨B, sub, hB, two, ends⟩ := exists_layer hS hne hd
    --> B : Finset ℂ;  sub : B ⊆ S;  hB : B.Nonempty;  two : ∀ v ∈ B, 2 ≤ deg B v
    --> ends : ∑ v ∈ B, deg S v ≤ 4 * ↑(#B) - 6
    have h0 : (0 : ℝ) ≤ B.card := by positivity
    have surface : B.card + 3 ≤ 3 * S.card - bonds S := by linarith [missing_le hS sub]
    refine ⟨by linarith, ?_⟩
    --> ⊢ 12 * ↑(#S) - 3 ≤ (3 * ↑(#S) - bonds S) ^ 2
    by_cases hBS : B = S
    --> hBS : B = S
    · subst hBS
      --> ih : ∀ t ⊂ B, Pack t → t.Nonempty → √(12 * ↑(#t) - 3) ≤ 3 * ↑(#t) - bonds t;  hS : Pack B
      --> hne : B.Nonempty
      --> rest : ∀ B_1 ⊆ B, B_1.Nonempty → B_1 ≠ B → ∃ s, 3 ≤ s ∧ 12 * (↑(#B) - ↑(#B_1)) - 3 ≤ s ^ 2 ∧ bonds (B \ B_1) = 3 * (↑(#B) - ↑(#B_1)) - s
      --> hd : ∀ v ∈ B, 1 < deg B v;  sub : B ⊆ B;  ends : ∑ v ∈ B, deg B v ≤ 4 * ↑(#B) - 6
      --> surface : ↑(#B) + 3 ≤ 3 * ↑(#B) - bonds B  ⊢ 12 * ↑(#B) - 3 ≤ (3 * ↑(#B) - bonds B) ^ 2
      nlinarith [sq_nonneg ((B.card : ℝ) - 3)]
    --> hBS : ¬B = S
    obtain ⟨s, h1, h2, h3⟩ := rest B sub hB hBS
    --> s : ℝ;  h1 : 3 ≤ s;  h2 : 12 * (↑(#S) - ↑(#B)) - 3 ≤ s ^ 2
    --> h3 : bonds (S \ B) = 3 * (↑(#S) - ↑(#B)) - s
    have ring : B.card ≤ bonds B := by
      have := card_nsmul_le_sum B _ _ two
      --> this : #B • 2 ≤ B.sum (deg B)
      rw [nsmul_eq_mul] at this
      --> this : ↑(#B) * 2 ≤ B.sum (deg B)
      unfold bonds
      --> ⊢ ↑(#B) ≤ (∑ p ∈ B, deg B p) / 2
      linarith
    have peel : s + 6 ≤ 3 * S.card - bonds S := by linarith [bonds_remove sub]
    nlinarith
  --> hd : ∃ v ∈ S, deg S v ≤ 1
  · -- Remove a disc that has at most one bond.
    obtain ⟨v, hv, hdeg⟩ := hd
    --> v : ℂ;  hv : v ∈ S;  hdeg : deg S v ≤ 1
    by_cases hBS : {v} = S
    --> hBS : {v} = S
    · subst hBS
      --> ih : ∀ t ⊂ {v}, Pack t → t.Nonempty → √(12 * ↑(#t) - 3) ≤ 3 * ↑(#t) - bonds t;  hS : Pack {v}
      --> hne : {v}.Nonempty
      --> rest : ∀ B ⊆ {v}, B.Nonempty → B ≠ {v} → ∃ s, 3 ≤ s ∧ 12 * (↑(#{v}) - ↑(#B)) - 3 ≤ s ^ 2 ∧ bonds ({v} \ B) = 3 * (↑(#{v}) - ↑(#B)) - s
      --> hv : v ∈ {v};  hdeg : deg {v} v ≤ 1
      --> ⊢ 0 ≤ 3 * ↑(#{v}) - bonds {v} ∧ 12 * ↑(#{v}) - 3 ≤ (3 * ↑(#{v}) - bonds {v}) ^ 2
      norm_num [bonds_singleton]
    --> hBS : ¬{v} = S
    have sub := singleton_subset_iff.2 hv
    --> sub : {v} ⊆ S
    obtain ⟨s, h1, h2, h3⟩ := rest {v} sub (singleton_nonempty v) hBS
    --> s : ℝ;  h1 : 3 ≤ s;  h2 : 12 * (↑(#S) - ↑(#{v})) - 3 ≤ s ^ 2
    --> h3 : bonds (S \ {v}) = 3 * (↑(#S) - ↑(#{v})) - s
    have h4 := bonds_remove sub
    --> h4 : bonds S = bonds (S \ {v}) + ∑ v ∈ {v}, deg S v - bonds {v}
    simp only [card_singleton, Nat.cast_one, sum_singleton, bonds_singleton] at h2 h3 h4
    --> h2 : 12 * (↑(#S) - 1) - 3 ≤ s ^ 2;  h3 : bonds (S \ {v}) = 3 * (↑(#S) - 1) - s
    --> h4 : bonds S = bonds (S \ {v}) + deg S v - 0
    have peel : s + 2 ≤ 3 * S.card - bonds S := by linarith
    exact ⟨by linarith, by nlinarith⟩

end Sticky

/-! ## 4. The energy is a whole number -/

namespace Sticky

theorem lower_bound (d : ℕ) (hn : 0 < discs) (hd : ((d : ℝ) - 1) ^ 2 < 12 * discs - 3) :
    Claim (d - 3 * discs) := by
  have real : Claim (√(12 * discs - 3) - 3 * discs) := claim_of_bonds fun S hS hc => by
    --> S : Finset ℂ;  hS : Pack S;  hc : S.card = discs  ⊢ bonds S ≤ -(√(12 * ↑discs - 3) - 3 * ↑discs)
    have := harborth hS (Finset.card_pos.1 (hc ▸ hn))
    --> this : √(12 * ↑S.card - 3) ≤ 3 * ↑S.card - bonds S
    rw [hc] at this
    --> this : √(12 * ↑discs - 3) ≤ 3 * ↑discs - bonds S
    linarith
  intro z hz
  --> z : Fin discs → Space;  hz : ∀ (i j : Fin discs), i ≠ j → 1 ≤ ‖z i - z j‖
  --> ⊢ ↑d - 3 * ↑discs ≤ energy z
  obtain ⟨k, hk⟩ : ∃ k : ℤ, k = energy z := Subring.mem_bot.1 <|
    sum_mem fun i _ => sum_mem fun j _ => by split_ifs <;> simp
  have h1 : (d : ℝ) - 3 * discs < k + 1 := by linarith [real z hz, Real.lt_sqrt_of_sq_lt hd]
  have h2 : (d : ℤ) - 3 * discs < k + 1 := by exact_mod_cast h1
  rw [← hk]
  --> ⊢ ↑d - 3 * ↑discs ≤ ↑k
  exact_mod_cast Int.lt_add_one_iff.1 h2

end Sticky

/-! ## 5. A crystal that attains the bound

Fill a hexagon of the triangular lattice row by row. Each lattice line that meets the crystal
does so in one unbroken run, and so costs one bond. -/

noncomputable section
namespace Sticky
open Finset

/-- The triangular lattice. -/
def site (p : ℤ × ℤ) : ℂ := ⟨p.1 + p.2 / 2, p.2 * √3 / 2⟩

lemma site_dist (p q : ℤ × ℤ) : ‖site p - site q‖ =
    √(((p.1 - q.1) ^ 2 + (p.1 - q.1) * (p.2 - q.2) + (p.2 - q.2) ^ 2 : ℤ) : ℝ) := by
  rw [Complex.norm_def]
  --> ⊢ √(Complex.normSq (site p - site q)) = √↑((p.1 - q.1) ^ 2 + (p.1 - q.1) * (p.2 - q.2) + (p.2 - q.2) ^ 2)
  congr 1
  --> ⊢ Complex.normSq (site p - site q) = ↑((p.1 - q.1) ^ 2 + (p.1 - q.1) * (p.2 - q.2) + (p.2 - q.2) ^ 2)
  simp only [Complex.normSq_apply, site, Complex.sub_re, Complex.sub_im]
  --> ⊢ (↑p.1 + ↑p.2 / 2 - (↑q.1 + ↑q.2 / 2)) * (↑p.1 + ↑p.2 / 2 - (↑q.1 + ↑q.2 / 2)) + (↑p.2 * √3 / 2 - ↑q.2 * √3 / 2) * (↑p.2 * √3 / 2 - ↑q.2 * √3 / 2) = …
  push_cast
  --> ⊢ … = (↑p.1 - ↑q.1) ^ 2 + (↑p.1 - ↑q.1) * (↑p.2 - ↑q.2) + (↑p.2 - ↑q.2) ^ 2
  linear_combination ((p.2 : ℝ) - q.2) ^ 2 / 4 * Real.sq_sqrt (zero_le_three (α := ℝ))

lemma site_apart {p q : ℤ × ℤ} (h : p ≠ q) : 1 ≤ ‖site p - site q‖ := by
  rw [site_dist, Real.one_le_sqrt]
  --> ⊢ 1 ≤ ↑((p.1 - q.1) ^ 2 + (p.1 - q.1) * (p.2 - q.2) + (p.2 - q.2) ^ 2)
  have h1 : p.1 - q.1 ≠ 0 ∨ p.2 - q.2 ≠ 0 := by
    rw [Ne, Prod.ext_iff] at h
    --> h : ¬(p.1 = q.1 ∧ p.2 = q.2)
    omega
  generalize p.1 - q.1 = u, p.2 - q.2 = v at *
  --> u v : ℤ;  h1 : u ≠ 0 ∨ v ≠ 0  ⊢ 1 ≤ ↑(u ^ 2 + u * v + v ^ 2)
  have h2 : 0 < u ^ 2 + v ^ 2 + (u + v) ^ 2 := by rcases h1 with h1 | h1 <;> positivity
  exact_mod_cast (by linarith : 0 < u ^ 2 + u * v + v ^ 2)

lemma site_inj : site.Injective := fun p q e => by
  --> ⊢ p = q
  by_contra h
  --> h : ¬p = q  ⊢ False
  have := site_apart h
  --> this : 1 ≤ ‖site p - site q‖
  norm_num [e] at this

def steps : Finset (ℤ × ℤ) := {(0, 1), (0, -1), (1, 0), (-1, 0), (1, -1), (-1, 1)}

/-- Only the sites at the ends of runs lack bonds. -/
lemma lattice_bonds (T : Finset (ℤ × ℤ)) :
    6 * T.card ≤ 2 * bonds (T.image site) + (∑ v ∈ steps, #{p ∈ T | p + v ∉ T} : ℕ) := by
  have unit : ∀ v ∈ steps, v.1 ^ 2 + v.1 * v.2 + v.2 ^ 2 = 1 := by decide
  have one : ∀ p ∈ T, 6 ≤ (nbrs (T.image site) (site p)).card + #{v ∈ steps | p + v ∉ T} := by
    intro p _
    --> p : ℤ × ℤ;  a✝ : p ∈ T
    have h1 : #{v ∈ steps | p + v ∈ T} ≤ (nbrs (T.image site) (site p)).card := by
      refine card_le_card_of_injOn (fun v => site (p + v)) (fun v hv => ?_)
        (site_inj.comp (add_right_injective p)).injOn
      --> v : ℤ × ℤ;  hv : v ∈ ↑({v ∈ steps | p + v ∈ T})
      --> ⊢ (fun v => site (p + v)) v ∈ ↑(nbrs (image site T) (site p))
      obtain ⟨hv, hT⟩ := mem_filter.1 hv
      --> hv : v ∈ steps;  hT : p + v ∈ T
      refine mem_filter.2 ⟨mem_image_of_mem _ hT, ?_⟩
      --> ⊢ ‖site p - (fun v => site (p + v)) v‖ = 1
      simp only [site_dist, Prod.fst_add, Prod.snd_add, sub_add_cancel_left, neg_sq, neg_mul_neg,
        unit v hv, Int.cast_one, Real.sqrt_one]
    have h2 := card_filter_add_card_filter_not (s := steps) (fun v => p + v ∈ T)
    --> h2 : #({v ∈ steps | p + v ∈ T}) + #({a ∈ steps | p + a ∉ T}) = #steps
    have h3 : steps.card = 6 := by decide
    omega
  have swap : ∑ p ∈ T, #{v ∈ steps | p + v ∉ T} = ∑ v ∈ steps, #{p ∈ T | p + v ∉ T} := by
    simp only [card_filter]
    --> ⊢ (∑ x ∈ T, ∑ i ∈ steps, if x + i ∉ T then 1 else 0) = ∑ x ∈ steps, ∑ i ∈ T, if i + x ∉ T then 1 else 0
    exact sum_comm
  have := card_nsmul_le_sum T _ _ one
  --> this : #T • 6 ≤ ∑ x ∈ T, (#(nbrs (image site T) (site x)) + #({v ∈ steps | x + v ∉ T}))
  rw [sum_add_distrib, swap, smul_eq_mul, mul_comm] at this
  --> this : 6 * #T ≤ ∑ x ∈ T, #(nbrs (image site T) (site x)) + ∑ v ∈ steps, #({p ∈ T | p + v ∉ T})
  rw [bonds, mul_div_cancel₀ _ two_ne_zero, sum_image site_inj.injOn]
  --> ⊢ 6 * ↑(#T) ≤ ∑ x ∈ T, deg (image site T) (site x) + ↑(∑ v ∈ steps, #({p ∈ T | p + v ∉ T}))
  unfold deg
  --> ⊢ 6 * ↑(#T) ≤ ∑ x ∈ T, ↑(#(nbrs (image site T) (site x))) + ↑(∑ v ∈ steps, #({p ∈ T | p + v ∉ T}))
  exact_mod_cast this

/-- A hexagon that meets `a`, `b` and `c` lattice lines in the three directions. -/
def hexagon (a b c s : ℕ) : Finset (ℤ × ℤ) :=
  {p ∈ Ico (0 : ℤ) a ×ˢ Ico (0 : ℤ) b | s ≤ p.1 + p.2 ∧ p.1 + p.2 < s + c}

def wedge (s : ℕ) : Finset (ℕ × ℕ) := (range s).biUnion HasAntidiagonal.antidiagonal

lemma wedge_card (s : ℕ) : 2 * (wedge s).card ≤ s * (s + 1) := by
  refine (Nat.mul_le_mul_left 2 card_biUnion_le).trans ?_
  --> ⊢ 2 * ∑ a ∈ range s, #(HasAntidiagonal.antidiagonal a) ≤ s * (s + 1)
  induction s with
  --> ⊢ 2 * ∑ a ∈ range 0, #(HasAntidiagonal.antidiagonal a) ≤ 0 * (0 + 1)
  | zero => simp
  | succ s ih =>
    --> ih : 2 * ∑ a ∈ range s, #(HasAntidiagonal.antidiagonal a) ≤ s * (s + 1)
    --> ⊢ 2 * ∑ a ∈ range (s + 1), #(HasAntidiagonal.antidiagonal a) ≤ (s + 1) * (s + 1 + 1)
    rw [sum_range_succ, Nat.card_antidiagonal]
    --> ⊢ 2 * (∑ x ∈ range s, #(HasAntidiagonal.antidiagonal x) + (s + 1)) ≤ (s + 1) * (s + 1 + 1)
    linarith

/-- The hexagon is a parallelogram with two corners cut off. -/
lemma hexagon_card {a b c s t : ℕ} (h : s + t + c + 1 = a + b) :
    2 * (a * b) ≤ 2 * (hexagon a b c s).card + s * (s + 1) + t * (t + 1) := by
  let U := (wedge s).image fun p => ((p.1 : ℤ), (p.2 : ℤ))
  let V := (wedge t).image fun p => ((a : ℤ) - 1 - p.1, (b : ℤ) - 1 - p.2)
  have sub : Ico (0 : ℤ) a ×ˢ Ico (0 : ℤ) b ⊆ hexagon a b c s ∪ (U ∪ V) := by
    rintro ⟨i, j⟩ hp
    --> i j : ℤ;  hp : (i, j) ∈ Ico 0 ↑a ×ˢ Ico 0 ↑b  ⊢ (i, j) ∈ hexagon a b c s ∪ (U ∪ V)
    have hp' := hp
    --> hp' : (i, j) ∈ Ico 0 ↑a ×ˢ Ico 0 ↑b
    simp only [mem_product, mem_Ico] at hp'
    --> hp' : (0 ≤ i ∧ i < ↑a) ∧ 0 ≤ j ∧ j < ↑b
    simp only [mem_union, U, V, mem_image, wedge, mem_biUnion, mem_range,
      HasAntidiagonal.mem_antidiagonal, exists_eq_right', Prod.mk.injEq]
    --> ⊢ (i, j) ∈ hexagon a b c s ∨ (∃ a, a.1 + a.2 < s ∧ ↑a.1 = i ∧ ↑a.2 = j) ∨ ∃ a_1, a_1.1 + a_1.2 < t ∧ ↑a - 1 - ↑a_1.1 = i ∧ ↑b - 1 - ↑a_1.2 = j
    by_cases h1 : i + j < s
    --> h1 : i + j < ↑s
    · exact .inr (.inl ⟨(i.toNat, j.toNat), by omega⟩)
    --> h1 : ¬i + j < ↑s
    by_cases h2 : i + j < s + c
    --> h2 : i + j < ↑s + ↑c
    · exact .inl (mem_filter.2 ⟨hp, by omega⟩)
    --> h2 : ¬i + j < ↑s + ↑c
    · exact .inr (.inr ⟨((a - 1 - i).toNat, (b - 1 - j).toNat), by omega⟩)
  have h1 := (card_le_card sub).trans (card_union_le _ _)
  --> h1 : #(Ico 0 ↑a ×ˢ Ico 0 ↑b) ≤ #(hexagon a b c s) + #(U ∪ V)
  simp only [card_product, Int.card_Ico, sub_zero, Int.toNat_natCast] at h1
  --> h1 : a * b ≤ #(hexagon a b c s) + #(U ∪ V)
  have h2 : U.card ≤ _ := card_image_le
  --> h2 : #U ≤ #(wedge s)
  have h3 : V.card ≤ _ := card_image_le
  --> h3 : #V ≤ #(wedge t)
  linarith [card_union_le U V, wedge_card s, wedge_card t]

/-- The first `n` sites of `H`, row by row. -/
lemma first_sites (H : Finset (ℤ × ℤ)) (n : ℕ) (hn : n ≤ H.card) : ∃ T ⊆ H, T.card = n ∧
    ∀ p ∈ T, ∀ q ∉ T, q ∈ H → p.1 < q.1 ∨ p.1 = q.1 ∧ p.2 < q.2 := by
  induction n with
  --> hn : 0 ≤ #H  ⊢ ∃ T ⊆ H, #T = 0 ∧ ∀ p ∈ T, ∀ q ∉ T, q ∈ H → p.1 < q.1 ∨ p.1 = q.1 ∧ p.2 < q.2
  | zero => exact ⟨∅, by simp⟩
  | succ n ih =>
    --> ih : n ≤ #H → ∃ T ⊆ H, #T = n ∧ ∀ p ∈ T, ∀ q ∉ T, q ∈ H → p.1 < q.1 ∨ p.1 = q.1 ∧ p.2 < q.2
    --> hn : n + 1 ≤ #H  ⊢ ∃ T ⊆ H, #T = n + 1 ∧ ∀ p ∈ T, ∀ q ∉ T, q ∈ H → p.1 < q.1 ∨ p.1 = q.1 ∧ p.2 < q.2
    obtain ⟨T, sub, hc, hT⟩ := ih (by omega)
    --> T : Finset (ℤ × ℤ);  sub : T ⊆ H;  hc : #T = n
    --> hT : ∀ p ∈ T, ∀ q ∉ T, q ∈ H → p.1 < q.1 ∨ p.1 = q.1 ∧ p.2 < q.2
    obtain ⟨r, hr, hmin⟩ :=
      exists_min_image (H \ T) toLex (sdiff_nonempty_of_card_lt_card (by omega))
    --> r : ℤ × ℤ;  hr : r ∈ H \ T;  hmin : ∀ x' ∈ H \ T, toLex r ≤ toLex x'
    rw [mem_sdiff] at hr
    --> hr : r ∈ H ∧ r ∉ T
    refine ⟨insert r T, insert_subset hr.1 sub, by rw [card_insert_of_notMem hr.2, hc], ?_⟩
    --> ⊢ ∀ p ∈ insert r T, ∀ q ∉ insert r T, q ∈ H → p.1 < q.1 ∨ p.1 = q.1 ∧ p.2 < q.2
    intro p hp q hq hH
    --> p : ℤ × ℤ;  hp : p ∈ insert r T;  q : ℤ × ℤ;  hq : q ∉ insert r T;  hH : q ∈ H
    rw [mem_insert, not_or] at hq
    --> hq : ¬q = r ∧ q ∉ T
    obtain rfl | hp := mem_insert.1 hp
    --> hr : p ∈ H ∧ p ∉ T;  hmin : ∀ x' ∈ H \ T, toLex p ≤ toLex x';  hp : p ∈ insert p T
    --> hq : ¬q = p ∧ q ∉ T
    · exact Prod.Lex.toLex_lt_toLex.1 ((hmin q (mem_sdiff.2 ⟨hH, hq.2⟩)).lt_of_ne' hq.1)
    --> hp : p ∈ T
    · exact hT p hp q hq.2 hH

lemma fill_hexagon {a b c s n : ℕ} (hn : n ≤ (hexagon a b c s).card) :
    ∃ S, Pack S ∧ S.card = n ∧ 3 * n - (a + b + c : ℕ) ≤ bonds S := by
  obtain ⟨T, sub, hc, hT⟩ := first_sites _ n hn
  -- Each lattice line has at most one last site in each direction.
  --> T : Finset (ℤ × ℤ);  sub : T ⊆ hexagon a b c s;  hc : #T = n
  --> hT : ∀ p ∈ T, ∀ q ∉ T, q ∈ hexagon a b c s → p.1 < q.1 ∨ p.1 = q.1 ∧ p.2 < q.2
  have line : ∀ v ∈ steps, #{p ∈ T | p + v ∉ T} ≤ if v.1 = 0 then a else if v.2 = 0 then b else c := by
    intro v hv
    --> v : ℤ × ℤ;  hv : v ∈ steps
    simp only [steps, mem_insert, mem_singleton] at hv
    --> hv : v = (0, 1) ∨ v = (0, -1) ∨ v = (1, 0) ∨ v = (-1, 0) ∨ v = (1, -1) ∨ v = (-1, 1)
    refine (card_le_card_of_injOn
      (fun p : ℤ × ℤ => (if v.1 = 0 then p.1 else if v.2 = 0 then p.2 else p.1 + p.2 - s).toNat)
      (fun p hp => ?_) (fun p hp q hq => ?_)).trans (card_range _).le
    --> p : ℤ × ℤ;  hp : p ∈ ↑({p ∈ T | p + v ∉ T})
    --> ⊢ (fun p => (if v.1 = 0 then p.1 else if v.2 = 0 then p.2 else p.1 + p.2 - ↑s).toNat) p ∈ ↑(range (if v.1 = 0 then a else if v.2 = 0 then b else c))
    · have h := sub (mem_filter.1 hp).1
      --> h : p ∈ hexagon a b c s
      simp only [hexagon, mem_filter, mem_product, mem_Ico, mem_coe, mem_range] at h ⊢
      --> h : ((0 ≤ p.1 ∧ p.1 < ↑a) ∧ 0 ≤ p.2 ∧ p.2 < ↑b) ∧ ↑s ≤ p.1 + p.2 ∧ p.1 + p.2 < ↑s + ↑c
      --> ⊢ … < if v.1 = 0 then a else if v.2 = 0 then b else c
      split_ifs <;> omega
    --> p : ℤ × ℤ;  hp : p ∈ ↑({p ∈ T | p + v ∉ T});  q : ℤ × ℤ;  hq : q ∈ ↑({p ∈ T | p + v ∉ T})
    --> ⊢ (fun p => (if v.1 = 0 then p.1 else if v.2 = 0 then p.2 else p.1 + p.2 - ↑s).toNat) p = (fun p => (if v.1 = 0 then p.1 else if v.2 = 0 then p.2 else p.1 + p.2 - ↑s).toNat) q → p = q
    · rw [mem_coe, mem_filter] at hp hq
      --> hp : p ∈ T ∧ p + v ∉ T;  hq : q ∈ T ∧ q + v ∉ T
      have h1 := sub hp.1
      --> h1 : p ∈ hexagon a b c s
      have h2 := sub hq.1
      --> h2 : q ∈ hexagon a b c s
      have h3 := hT p hp.1 _ hp.2
      --> h3 : p + v ∈ hexagon a b c s → p.1 < (p + v).1 ∨ p.1 = (p + v).1 ∧ p.2 < (p + v).2
      have h4 := hT q hq.1 _ hp.2
      --> h4 : p + v ∈ hexagon a b c s → q.1 < (p + v).1 ∨ q.1 = (p + v).1 ∧ q.2 < (p + v).2
      have h5 := hT p hp.1 _ hq.2
      --> h5 : q + v ∈ hexagon a b c s → p.1 < (q + v).1 ∨ p.1 = (q + v).1 ∧ p.2 < (q + v).2
      have h6 := hT q hq.1 _ hq.2
      --> h6 : q + v ∈ hexagon a b c s → q.1 < (q + v).1 ∨ q.1 = (q + v).1 ∧ q.2 < (q + v).2
      simp only [hexagon, mem_filter, mem_product, mem_Ico, Prod.fst_add, Prod.snd_add]
        at h1 h2 h3 h4 h5 h6
      --> h1 : ((0 ≤ p.1 ∧ p.1 < ↑a) ∧ 0 ≤ p.2 ∧ p.2 < ↑b) ∧ ↑s ≤ p.1 + p.2 ∧ p.1 + p.2 < ↑s + ↑c
      --> h2 : ((0 ≤ q.1 ∧ q.1 < ↑a) ∧ 0 ≤ q.2 ∧ q.2 < ↑b) ∧ ↑s ≤ q.1 + q.2 ∧ q.1 + q.2 < ↑s + ↑c
      --> h3 : ((0 ≤ p.1 + v.1 ∧ p.1 + v.1 < ↑a) ∧ 0 ≤ p.2 + v.2 ∧ p.2 + v.2 < ↑b) ∧ ↑s ≤ p.1 + v.1 + (p.2 + v.2) ∧ p.1 + v.1 + (p.2 + v.2) < ↑s + ↑c → p.1 < p.1 + v.1 ∨ p.1 = p.1 + v.1 ∧ p.2 < p.2 + v.2
      --> h4 : ((0 ≤ p.1 + v.1 ∧ p.1 + v.1 < ↑a) ∧ 0 ≤ p.2 + v.2 ∧ p.2 + v.2 < ↑b) ∧ ↑s ≤ p.1 + v.1 + (p.2 + v.2) ∧ p.1 + v.1 + (p.2 + v.2) < ↑s + ↑c → q.1 < p.1 + v.1 ∨ q.1 = p.1 + v.1 ∧ q.2 < p.2 + v.2
      --> h5 : ((0 ≤ q.1 + v.1 ∧ q.1 + v.1 < ↑a) ∧ 0 ≤ q.2 + v.2 ∧ q.2 + v.2 < ↑b) ∧ ↑s ≤ q.1 + v.1 + (q.2 + v.2) ∧ q.1 + v.1 + (q.2 + v.2) < ↑s + ↑c → p.1 < q.1 + v.1 ∨ p.1 = q.1 + v.1 ∧ p.2 < q.2 + v.2
      --> h6 : ((0 ≤ q.1 + v.1 ∧ q.1 + v.1 < ↑a) ∧ 0 ≤ q.2 + v.2 ∧ q.2 + v.2 < ↑b) ∧ ↑s ≤ q.1 + v.1 + (q.2 + v.2) ∧ q.1 + v.1 + (q.2 + v.2) < ↑s + ↑c → q.1 < q.1 + v.1 ∨ q.1 = q.1 + v.1 ∧ q.2 < q.2 + v.2
      rw [Prod.ext_iff]
      --> ⊢ … → p.1 = q.1 ∧ p.2 = q.2
      clear hT hp hq sub hn hc
      rcases hv with rfl | rfl | rfl | rfl | rfl | rfl <;> grind
  have total : ∑ v ∈ steps, #{p ∈ T | p + v ∉ T} ≤ 2 * (a + b + c) :=
    (sum_le_sum line).trans (by simp [steps]; /-> ⊢ a + (a + (b + (b + (c + c)))) ≤ 2 * (a + b + c) -/ omega)
  refine ⟨T.image site, ?_, by rw [card_image_of_injective _ site_inj, hc], ?_⟩
  --> ⊢ Pack (image site T)
  · simp only [Pack, forall_mem_image]
    --> ⊢ ∀ ⦃x : ℤ × ℤ⦄, x ∈ T → ∀ ⦃x_1 : ℤ × ℤ⦄, x_1 ∈ T → site x ≠ site x_1 → 1 ≤ ‖site x - site x_1‖
    exact fun p _ q _ h => site_apart (by rintro rfl; /-> p : ℤ × ℤ;  x✝¹ x✝ : p ∈ T;  h : site p ≠ site p  ⊢ False -/ exact h rfl)
  --> ⊢ 3 * ↑n - ↑(a + b + c) ≤ bonds (image site T)
  · have := (Nat.cast_le (α := ℝ)).2 total
    --> this : ↑(∑ v ∈ steps, #({p ∈ T | p + v ∉ T})) ≤ ↑(2 * (a + b + c))
    rw [Nat.cast_mul, Nat.cast_ofNat] at this
    --> this : ↑(∑ v ∈ steps, #({p ∈ T | p + v ∉ T})) ≤ 2 * ↑(a + b + c)
    rw [← hc]
    --> ⊢ 3 * ↑(#T) - ↑(a + b + c) ≤ bonds (image site T)
    linarith [lattice_bonds T]

/-- The most regular hexagon with `d` lattice lines holds `(d² + 3) / 12` sites, rounded down. -/
lemma exists_hexagon {n d : ℕ} (hn : 0 < n) (hd : 12 * n ≤ d ^ 2 + 3) :
    ∃ a b c s, a + b + c = d ∧ n ≤ (hexagon a b c s).card := by
  suffices ∃ a b c s t, a + b + c = d ∧ s + t + c + 1 = a + b ∧
      d ^ 2 + 6 * (s * (s + 1) + t * (t + 1)) < 12 * (a * b) + 9 by
    --> this : ∃ a b c s t, a + b + c = d ∧ s + t + c + 1 = a + b ∧ d ^ 2 + 6 * (s * (s + 1) + t * (t + 1)) < 12 * (a * b) + 9
    obtain ⟨a, b, c, s, t, h1, h2, h3⟩ := this
    --> a b c s t : ℕ;  h1 : a + b + c = d;  h2 : s + t + c + 1 = a + b
    --> h3 : d ^ 2 + 6 * (s * (s + 1) + t * (t + 1)) < 12 * (a * b) + 9
    exact ⟨a, b, c, s, h1, by have := hexagon_card h2; /-> this : 2 * (a * b) ≤ 2 * #(hexagon a b c s) + s * (s + 1) + t * (t + 1)  ⊢ n ≤ #(hexagon a b c s) -/ omega⟩
  have h3 : 3 ≤ d := by by_contra! h; /-> h : d < 3  ⊢ False -/ interval_cases d <;> omega
  obtain ⟨k, r, hr, rfl⟩ : ∃ k r, r < 6 ∧ d = 6 * k + 3 + r := ⟨(d - 3) / 6, (d - 3) % 6, by omega⟩
  --> ⊢ ∃ a b c s t, a + b + c = 6 * k + 3 + r ∧ s + t + c + 1 = a + b ∧ (6 * k + 3 + r) ^ 2 + 6 * (s * (s + 1) + t * (t + 1)) < 12 * (a * b) + 9
  interval_cases r
  --> hr : 0 < 6;  hd : 12 * n ≤ (6 * k + 3 + 0) ^ 2 + 3;  h3 : 3 ≤ 6 * k + 3 + 0
  --> ⊢ ∃ a b c s t, a + b + c = 6 * k + 3 + 0 ∧ s + t + c + 1 = a + b ∧ (6 * k + 3 + 0) ^ 2 + 6 * (s * (s + 1) + t * (t + 1)) < 12 * (a * b) + 9
  · exact ⟨2 * k + 1, 2 * k + 1, 2 * k + 1, k, k, by omega, by omega, by linarith⟩
  --> hr : 1 < 6;  hd : 12 * n ≤ (6 * k + 3 + 1) ^ 2 + 3;  h3 : 3 ≤ 6 * k + 3 + 1
  --> ⊢ ∃ a b c s t, a + b + c = 6 * k + 3 + 1 ∧ s + t + c + 1 = a + b ∧ (6 * k + 3 + 1) ^ 2 + 6 * (s * (s + 1) + t * (t + 1)) < 12 * (a * b) + 9
  · exact ⟨2 * k + 2, 2 * k + 1, 2 * k + 1, k, k + 1, by omega, by omega, by linarith⟩
  --> hr : 2 < 6;  hd : 12 * n ≤ (6 * k + 3 + 2) ^ 2 + 3;  h3 : 3 ≤ 6 * k + 3 + 2
  --> ⊢ ∃ a b c s t, a + b + c = 6 * k + 3 + 2 ∧ s + t + c + 1 = a + b ∧ (6 * k + 3 + 2) ^ 2 + 6 * (s * (s + 1) + t * (t + 1)) < 12 * (a * b) + 9
  · exact ⟨2 * k + 2, 2 * k + 1, 2 * k + 2, k, k, by omega, by omega, by linarith⟩
  --> hr : 3 < 6;  hd : 12 * n ≤ (6 * k + 3 + 3) ^ 2 + 3;  h3 : 3 ≤ 6 * k + 3 + 3
  --> ⊢ ∃ a b c s t, a + b + c = 6 * k + 3 + 3 ∧ s + t + c + 1 = a + b ∧ (6 * k + 3 + 3) ^ 2 + 6 * (s * (s + 1) + t * (t + 1)) < 12 * (a * b) + 9
  · exact ⟨2 * k + 2, 2 * k + 2, 2 * k + 2, k, k + 1, by omega, by omega, by linarith⟩
  --> hr : 4 < 6;  hd : 12 * n ≤ (6 * k + 3 + 4) ^ 2 + 3;  h3 : 3 ≤ 6 * k + 3 + 4
  --> ⊢ ∃ a b c s t, a + b + c = 6 * k + 3 + 4 ∧ s + t + c + 1 = a + b ∧ (6 * k + 3 + 4) ^ 2 + 6 * (s * (s + 1) + t * (t + 1)) < 12 * (a * b) + 9
  · exact ⟨2 * k + 2, 2 * k + 2, 2 * k + 3, k, k, by omega, by omega, by linarith⟩
  --> hr : 5 < 6;  hd : 12 * n ≤ (6 * k + 3 + 5) ^ 2 + 3;  h3 : 3 ≤ 6 * k + 3 + 5
  --> ⊢ ∃ a b c s t, a + b + c = 6 * k + 3 + 5 ∧ s + t + c + 1 = a + b ∧ (6 * k + 3 + 5) ^ 2 + 6 * (s * (s + 1) + t * (t + 1)) < 12 * (a * b) + 9
  · exact ⟨2 * k + 3, 2 * k + 2, 2 * k + 3, k, k + 1, by omega, by omega, by linarith⟩

theorem upper_bound (d : ℕ) (hn : 0 < discs) (hd : 12 * discs ≤ d ^ 2 + 3) {E : ℝ} (h : Claim E) :
    E ≤ d - 3 * discs := by
  obtain ⟨a, b, c, s, rfl, hex⟩ := exists_hexagon hn hd
  --> a b c s : ℕ;  hex : discs ≤ #(hexagon a b c s);  hd : 12 * discs ≤ (a + b + c) ^ 2 + 3
  --> ⊢ E ≤ ↑(a + b + c) - 3 * ↑discs
  obtain ⟨S, hS, hc, hb⟩ := fill_hexagon hex
  --> S : Finset ℂ;  hS : Pack S;  hc : #S = discs;  hb : 3 * ↑discs - ↑(a + b + c) ≤ bonds S
  have e : Fin discs ≃ S := (S.equivFinOfCardEq hc).symm
  have inj := Subtype.val_injective.comp e.injective
  --> inj : Function.Injective (Subtype.val ∘ ⇑e)
  have := h (fun i => plane.symm (e i)) fun i j hij => by
    --> i j : Fin discs;  hij : i ≠ j  ⊢ 1 ≤ ‖plane.symm ↑(e i) - plane.symm ↑(e j)‖
    rw [← map_sub, plane.symm.norm_map]
    --> ⊢ 1 ≤ ‖↑(e i) - ↑(e j)‖
    exact hS _ (e i).2 _ (e j).2 (inj.ne hij)
  --> this : E ≤ energy fun i => plane.symm ↑(e i)
  have img : univ.image (fun i => plane (plane.symm (e i))) = S := by
    ext p
    --> p : ℂ  ⊢ p ∈ image (fun i => plane (plane.symm ↑(e i))) univ ↔ p ∈ S
    simp only [plane.apply_symm_apply, mem_image, mem_univ, true_and]
    --> ⊢ (∃ a, ↑(e a) = p) ↔ p ∈ S
    exact ⟨fun ⟨i, hi⟩ => hi ▸ (e i).2, fun hp => ⟨e.symm ⟨p, hp⟩, by simp⟩⟩
  rw [energy_eq (fun i => plane.symm (e i)) (plane.symm.injective.comp inj), img] at this
  --> this : E ≤ -bonds S
  linarith

/-- The least energy is exactly `d - 3 n`, where `d` is `√(12 n - 3)` rounded up. -/
theorem claim_iff (d : ℕ) (hn : 0 < discs) (h1 : ((d : ℝ) - 1) ^ 2 < 12 * discs - 3)
    (h2 : 12 * discs ≤ d ^ 2 + 3) (E : ℝ) : Claim E ↔ E ≤ d - 3 * discs :=
  ⟨upper_bound d hn h2, fun h z hz => h.trans (lower_bound d hn h1 z hz)⟩

end Sticky
end

/-- Comparing a decimal with a whole number takes one comparison of whole numbers. -/
lemma Sticky.decimal_lt {m e : ℕ} (k : ℕ) (h : Nat.ble (Nat.mul k (Nat.pow 10 e)) m = false) :
    (OfScientific.ofScientific m true e : ℝ) < k := by
  have h1 : m < k * 10 ^ e := Nat.lt_of_not_le (Nat.not_le_of_not_ble_eq_true (ne_true_of_eq_false h))
  have h2 : (OfScientific.ofScientific m true e : ℚ) = mkRat m (10 ^ e) := Rat.ofScientific_true_def
  rw [← Rat.cast_ofScientific, h2, Rat.mkRat_eq_div]
  --> ⊢ ↑(↑↑m / ↑(10 ^ e)) < ↑k
  push_cast
  --> ⊢ ↑m / 10 ^ e < ↑k
  rw [div_lt_iff₀ (by positivity)]
  --> ⊢ ↑m < ↑k * 10 ^ e
  exact_mod_cast h1

/-! ## The result for 1000 discs -/

/-- The least energy is exactly -2890. -/
theorem ground_state (E : ℝ) : Claim E ↔ E ≤ -2890 := by
  rw [Sticky.claim_iff 110 (by norm_num) (by norm_num) (by norm_num)]
  --> ⊢ E ≤ ↑110 - 3 * ↑discs ↔ E ≤ -2890
  norm_num

lemma not_claim_decimal {m e : ℕ} (h : Nat.ble (Nat.mul 2890 (Nat.pow 10 e)) m = false) :
    ¬Claim (-OfScientific.ofScientific m true e) := by
  rw [ground_state, not_le, neg_lt_neg_iff]
  --> ⊢ OfScientific.ofScientific m true e < 2890
  exact (Sticky.decimal_lt _ h).trans_eq (by norm_num)

-- The second number is -2890 + 10 ^ -999000, written out.
theorem main : Facts → Claim (-2890) ∧ ¬Claim (-2889.999999999999999999999999…(999000 characters)) :=
  fun _ => ⟨(ground_state _).2 le_rfl, not_claim_decimal (by decide +kernel)⟩
```
